# Energy of the molecule CH₄BN (SMILES BN=C): bounds proved in Lean

## Problem

I want rigorous lower and upper bounds on the ground-state energy of the molecule CH₄BN (SMILES BN=C), in hartree. It has 22 electrons, whose total spin is free. The Hamiltonian is the nonrelativistic Coulomb one, with fixed point nuclei, and the energy includes their repulsion. The Lean file below gives their positions in bohr.

## Result

The exact value is between -129.4945 and -119.1724. The bounds differ by 8% of the size of the lower one.

## The claim in Lean 4

```lean
import Mathlib

open MeasureTheory

abbrev Space := EuclideanSpace ℝ (Fin 3)

/-- `N` quantum particles: their masses, their potential energy, and a condition on their wave function. -/
structure Particles (N : ℕ) where
  mass : Fin N → ℝ
  potential : (Fin N → Space) → ℝ
  Allowed : ((Fin N → Space) → ℝ) → Prop

def Particles.IsState {N : ℕ} (S : Particles N) (ψ : (Fin N → Space) → ℝ) : Prop :=
  ContDiff ℝ (⊤ : ℕ∞) ψ ∧ HasCompactSupport ψ ∧ S.Allowed ψ ∧ ∫ x, ψ x ^ 2 = 1

noncomputable def kinetic {N : ℕ} (mass : Fin N → ℝ) (ψ : (Fin N → Space) → ℝ)
    (x : Fin N → Space) : ℝ :=
  ∑ i, ∑ k, fderiv ℝ ψ x (Pi.single i (EuclideanSpace.single k 1)) ^ 2 / (2 * mass i)

noncomputable def Particles.energy {N : ℕ} (S : Particles N) (ψ : (Fin N → Space) → ℝ) : ℝ :=
  ∫ x, (kinetic S.mass ψ x + S.potential x * ψ x ^ 2)

noncomputable def Particles.groundEnergy {N : ℕ} (S : Particles N) : ℝ :=
  sInf (S.energy '' {ψ | S.IsState ψ})

/-- The Pauli principle for electrons, of which the first `up` have spin up and the rest spin down. -/
def Pauli {N : ℕ} (up : ℕ) (ψ : (Fin N → Space) → ℝ) : Prop :=
  ∀ i j : Fin N, i ≠ j → (i.val < up ↔ j.val < up) → ∀ x, ψ (x ∘ Equiv.swap i j) = -ψ x

/-- The Coulomb energy of electrons at `x`, among nuclei given as (charge, position). -/
noncomputable def coulomb {N : ℕ} (nuclei : List (ℝ × Space)) (x : Fin N → Space) : ℝ :=
  ∑ i, ((∑ j ∈ Finset.Iio i, 1 / ‖x i - x j‖) - (nuclei.map fun n => n.1 / ‖x i - n.2‖).sum)

/-- The Coulomb repulsion of the nuclei, with each pair counted once. -/
noncomputable def nuclearRepulsion : List (ℝ × Space) → ℝ
  | [] => 0
  | n :: rest => (rest.map fun m => n.1 * m.1 / ‖n.2 - m.2‖).sum + nuclearRepulsion rest

/-- `N` electrons, `up` of them with spin up, among fixed nuclei. -/
noncomputable def molecule (N up : ℕ) (nuclei : List (ℝ × Space)) : Particles N where
  mass _ := 1
  potential x := coulomb nuclei x + nuclearRepulsion nuclei
  Allowed := Pauli up

/-- The same particles, with a further condition on their wave function. -/
def Particles.restrict {N : ℕ} (S : Particles N) (P : ((Fin N → Space) → ℝ) → Prop) : Particles N :=
  { S with Allowed := fun ψ => S.Allowed ψ ∧ P ψ }

/-- The same particles, with `V` added to their potential energy. -/
def Particles.perturb {N : ℕ} (S : Particles N) (V : (Fin N → Space) → ℝ) : Particles N :=
  { S with potential := fun x => S.potential x + V x }

/-- The energy levels, by the min-max principle. They are counted from 0, with multiplicity. -/
noncomputable def Particles.level {N : ℕ} (S : Particles N) (k : ℕ) : ℝ :=
  sInf {E | ∃ ψ : Fin (k + 1) → (Fin N → Space) → ℝ, ∀ c : Fin (k + 1) → ℝ, ∑ a, c a ^ 2 = 1 →
    S.IsState (∑ a, c a • ψ a) ∧ S.energy (∑ a, c a • ψ a) ≤ E}

noncomputable def mean {N : ℕ} (f ψ : (Fin N → Space) → ℝ) : ℝ :=
  ∫ x, f x * ψ x ^ 2

/-- The value of `A` in the ground state, or its least value if there are several: the lower limit of
`A ψ` as the energy of `ψ` tends to the lowest. -/
noncomputable def Particles.groundValue {N : ℕ} (S : Particles N) (A : ((Fin N → Space) → ℝ) → ℝ) : ℝ :=
  sSup {a | ∃ ε > 0, ∀ ψ, S.IsState ψ → S.energy ψ ≤ S.groundEnergy + ε → a ≤ A ψ}

noncomputable def nuclei : List (ℝ × Space) :=
  [(5, !₂[0, 0, -2.572]), (7, !₂[0, 0, -0.051]), (6, !₂[0, 0, 2.289]),
   (1, !₂[0, -1.943, -3.629]), (1, !₂[0, 1.943, -3.629]), (1, !₂[1.749, 0, 3.371]),
   (1, !₂[-1.749, 0, 3.371])]

noncomputable def quantity : ℝ :=
  (molecule 22 11 nuclei).groundEnergy

def Claim (bound : ℝ) : Prop :=
  bound ≤ quantity
```

## Numerical facts

These assertions were checked in ball arithmetic. The proof assumes them, as the proposition `Facts` about exact real numbers, with their definitions in the namespace `Numerics`. A body of `...` stands for an array in the certificate.

```python
bits = 128
# ---- a pool of Gaussians; function f is the sum of those numbered off(f) .. off(f)+ln(f)-1 ----
# 0-6 nuclei, 7 self energy, 8 Hartree, 9 Poincare weights, 10-13 radial expansions, 14.. modes
def NP() -> Nat: ...
def Wt(k: Nat) -> Real: ...
def Ar(k: Nat, d: Nat) -> Real: ...
def Cr(k: Nat, d: Nat) -> Real: ...
def off(f: Nat) -> Nat: ...
def ln(f: Nat) -> Nat: ...
def nK() -> Nat: ...
PI = pi
@table(NP(), 3)
def Aa(k: Nat, d: Nat) -> Real:
    return exp(Ar(k, d))
@table(NP(), 3)
def Cc(k: Nat, d: Nat) -> Real:
    return Cr(k, d) / 1000
def Gn(a: Real, c: Real, x: Real) -> Real:
    return exp(-a * (x - c) ** 2)
def J2(a: Real, c: Real, b: Real, d: Real) -> Real:
    return Gn(a * b / (a + b), c, d) * sqrt(PI / (a + b))
def PMn(e: Real, a: Real, m: Real, f: Real, b: Real, n: Real, v: Real) -> Real:
    return (1-e+e*(4*a*a*(m*m+v)-2*a))*(1-f+f*(4*b*b*(n*n+v)-2*b))+32*e*f*a*a*b*b*v*(v+2*m*n)
def M1(e: Nat, a: Real, c: Real, f: Nat, b: Real, d: Real, A: Real, B: Real, E: Real) -> Real:
    ac = a * c
    bd = b * d
    p = A + a + b
    s = B + ac + bd
    q = s / p
    r = exp(s * q - E - ac * c - bd * d) * sqrt(PI / p)
    return r if e == 0 and f == 0 else r * PMn(e, a, q - c, f, b, q - d, 1 / (2 * p))
def J3(k: Nat, l: Nat) -> Real:
    return exp(sum(-(Aa(k,d) * Aa(l,d) / (Aa(k,d) + Aa(l,d))) * (Cc(l,d) - Cc(k,d)) ** 2 for d in range(3))) * sqrt(prod(PI / (Aa(k,d) + Aa(l,d)) for d in range(3)))
def ov(f: Nat, g: Nat) -> Real:
    return sum(Wt(off(f)+k) * sum(Wt(off(g)+l) * J3(off(f)+k, off(g)+l) for l in range(ln(g))) for k in range(ln(f)))
# ---- radial inequalities ----
def Zn(n: Nat) -> Real:
    return 5 if n == 0 else 7 if n == 1 else 6 if n == 2 else 1
def Rn(n: Nat, d: Nat) -> Real:
    return ((1749 if n == 5 else -1749 if n == 6 else 0) if d == 0 else (-1943 if n == 3 else 1943 if n == 4 else 0) if d == 1 else
      (-2572 if n == 0 else -51 if n == 1 else 2289 if n == 2 else -3629 if n < 5 else 3371))
Enn = sum(Zn(n) * Zn(n+1+m) / sqrt(sum((Rn(n,d)/1000 - Rn(n+1+m,d)/1000) ** 2 for d in range(3))) for n in range(7) for m in range(6-n))
def c0(f: Nat) -> Real: ...
def ep(f: Nat) -> Real: ...
def r0(f: Nat, i: Nat) -> Real: ...
def rn(f: Nat) -> Nat: ...
def mu() -> Real: ...
def dl() -> Real: ...
def k0() -> Real: ...
tau = 1 / 2 - 4 * sum(ep(n) for n in range(7))
def rad(f: Nat, r: Real) -> Real:
    return sum(abs(Wt(off(f)+k)) * exp(-Aa(off(f)+k,0) * r ** 2) for k in range(ln(f)))
def rp(f: Nat, i: Nat) -> Real:
    return exp(r0(f,i//16) + (i % 16) / 16 * (r0(f,i//16+1) - r0(f,i//16)))
assert all(not (f < 7 or f == 11) or (0 <= ep(f) and 0 <= c0(f) and Zn(f) * rp(f,0) <= ep(f) and Zn(f) <= c0(f) * rp(f,rn(f)) and
    all(Zn(f) / rp(f,i) <= c0(f) + rad(f, rp(f,i+1)) + ep(f) / rp(f,i+1) ** 2 for i in range(rn(f)))) for f in range(12))
assert all(not (f == 10 or f == 12) or (rad(f,0) * rp(f,0) <= 1 and sum(abs(Wt(off(f)+k)) / Aa(off(f)+k,0) for k in range(ln(f))) <= rp(f,rn(f)) and
    all(rad(f, rp(f,i)) * rp(f,i+1) <= 1 for i in range(rn(f)))) for f in range(13))
ta = tau - dl()
ka = -mu() - k0()
assert 0 < ta and 0 < ka and 0 <= c0(13) and 1 <= (c0(13) + rad(13, rp(13,0))) * ka and 1 <= c0(13) * (ta * rp(13,rn(13)) ** 2 + ka) and all(
    1 <= (c0(13) + rad(13, rp(13,i+1))) * (ta * rp(13,i) ** 2 + ka) for i in range(rn(13)))
assert off(0) == 0 and all(off(f+1) == off(f) + ln(f) for f in range(10))
assert all(Wt(off(n)+k) <= 0 and all(Ar(off(n)+k,d) == Ar(off(n)+k,0) and Cr(off(n)+k,d) == Rn(n,d) for d in range(3)) for n in range(7) for k in range(ln(n)))
assert all(0 < Wt(off(9)+k) and all(Ar(off(9)+k,d) == Ar(off(9)+k,0) for d in range(3)) for k in range(ln(9)))
# ---- the positive kernel below 1/r ----
def sc(j: Nat) -> Nat: ...
def ch(k: Nat) -> Nat: ...
def ha(j: Nat, d: Nat) -> Real:
    return Aa(off(7)+j,d) / 2
@table(ln(7), 3)
def hb(j: Nat, d: Nat) -> Real:
    return 2 * Aa(off(10)+sc(j),0) - ha(j,d)
def kap(j: Nat) -> Real:
    return -2 * Wt(off(7)+j) / prod(sqrt(PI / (hb(j,d) + hb(j,d))) for d in range(3))
assert all(sc(j) < ln(10) and Wt(off(7)+j) < 0 and all(0 < hb(j,d) for d in range(3)) for j in range(ln(7)))
def fp(k: Nat, d: Nat) -> Real:
    return Aa(k,d) - ha(ch(k),d)
@table(NP(), 3)
def fq(k: Nat, d: Nat) -> Real:
    return (Aa(k,d) * Cc(k,d) - ha(ch(k),d) * Cc(off(7)+ch(k),d)) / fp(k,d)
@table(NP(), 3)
def fe(k: Nat, d: Nat) -> Real:
    return hb(ch(k),d) * fp(k,d) / (hb(ch(k),d) - fp(k,d))
@table(NP())
def fm(k: Nat) -> Real:
    return Wt(k) / (kap(ch(k)) * prod(Gn(ha(ch(k),d) * fp(k,d) / Aa(k,d), Cc(off(7)+ch(k),d), fq(k,d)) * sqrt(PI / (hb(ch(k),d) + fe(k,d))) for d in range(3)))
nH = nK() + nK()
def nE() -> Nat: ...
nM = nH + nH + nE()
def Fi(m: Nat) -> Nat:
    return 14 + nM + m
def okF(f: Nat) -> Nat:
    return 1 if all(ch(off(f)+k) < ln(7) and all(0 < fp(off(f)+k,d) and fp(off(f)+k,d) < hb(ch(off(f)+k),d) for d in range(3)) for k in range(ln(f))) else 0
assert okF(8) == 1 and all(okF(Fi(m)) == 1 for m in range(nK()))
def gr1(k: Nat, l: Nat) -> Real:
    return kap(ch(k)) * prod(J2(fe(k,d), fq(k,d), fe(l,d), fq(l,d)) for d in range(3)) if ch(k) == ch(l) else 0
def gr(f: Nat, g: Nat) -> Real:
    return sum(fm(off(f)+k) * sum(fm(off(g)+l) * gr1(off(f)+k, off(g)+l) for l in range(ln(g))) for k in range(ln(f)))
def lam(m: Nat) -> Real: ...
def mA(m: Nat) -> Real: ...
def mC(m: Nat) -> Real: ...
def mF(m: Nat) -> Real: ...
def me(m: Nat) -> Real: ...
assert psd(nK(), lambda i, j: (lam(i) if i == j else 0) - gr(Fi(i), Fi(j)))
@table(nM, nM)
def SU(i: Nat, j: Nat) -> Real:
    return ov(14+i, 14+j) if i <= j else 0
@table(nM, nM)
def SQ(i: Nat, j: Nat) -> Real:
    return SU(i,j) if i <= j else SU(j,i)
def mg(m: Nat) -> Real:
    return SQ(m, nK()+m) / SQ(m,m)
def mn(m: Nat) -> Real:
    return SQ(nK()+m, nK()+m) - mg(m) ** 2 * SQ(m,m)
assert all(0 <= lam(m) and 0 < SQ(m,m) and 0 < mn(m) and 0 < me(m) and 0 <= mA(m) and 1 + me(m) <= mA(m) + mC(m) and 1 + 1 / me(m) <= mA(m) + mF(m) and 0 <= mA(m) + mC(m) + mF(m) for m in range(nK()))
def t4(i: Nat, j: Nat, k: Nat, l: Nat) -> Real:
    return prod(M1(0, Aa(k,d), Cc(k,d), 0, Aa(l,d), Cc(l,d), Aa(i,d)+Aa(j,d), Aa(i,d)*Cc(i,d)+Aa(j,d)*Cc(j,d), Aa(i,d)*Cc(i,d)*Cc(i,d)+Aa(j,d)*Cc(j,d)*Cc(j,d)) for d in range(3))
def M3(a: Real, c: Real, b: Real, d: Real, A: Real, C: Real) -> Real:
    return M1(0, a, c, 0, b, d, A, A*C, A*C*C)
def o3(f: Nat, g: Nat, h: Nat) -> Real:
    return sum(Wt(off(h)+l) * sum(Wt(off(g)+k) * sum(Wt(off(f)+i) * prod(M3(Aa(off(g)+k,d), Cc(off(g)+k,d), Aa(off(h)+l,d), Cc(off(h)+l,d), Aa(off(f)+i,d), Cc(off(f)+i,d)) for d in range(3)) for i in range(ln(f))) for k in range(ln(g))) for l in range(ln(h)))
def o4(f: Nat, g: Nat) -> Real:
    return sum(Wt(off(g)+l) * sum(Wt(off(f)+j) * sum(Wt(off(g)+k) * sum(Wt(off(f)+i) * t4(off(f)+i, off(f)+j, off(g)+k, off(g)+l) for i in range(ln(f))) for k in range(ln(g))) for j in range(ln(f))) for l in range(ln(g)))
def er(F: Nat, x: Nat, p: Nat, c: Nat, f: Nat, a: Real, b: Real, g: Real) -> Real:
    return (SQ(p,p) + b*b*SQ(c,c) + g*g*SQ(f,f) + 2*(b*SQ(p,c) + g*SQ(p,f) + b*g*SQ(c,f)) + a*a*o4(F,14+x)
        + 2*a*(o3(F,14+x,14+p) + b*o3(F,14+x,14+c) + g*o3(F,14+x,14+f)))
def merr(m: Nat) -> Real:
    n = 1 / sqrt(SQ(m,m)) * (1 / sqrt(mn(m)))
    u = lam(m) / 2 * mF(m) * (1 / mn(m))
    return (2 * sqrt(er(Fi(m), nK()+m, nH+m, m, nK()+m, -n, lam(m)/2*mC(m)*(1/SQ(m,m)) + u*mg(m)**2, 0) * SQ(m,m))
        + 2 * sqrt(er(Fi(m), m, nH+(nK()+m), m, nK()+m, n, -2*u*mg(m), u) * SQ(nK()+m,nK()+m)) + lam(m) * mA(m))
Ecst = show(Enn - 22 * sum(c0(n) for n in range(7)) - gr(8,8) / 2 - sum(merr(m) for m in range(nK())))
# ---- pointwise inequalities on grids: gk(t) + sum of cf(t,k) * Gaussian(go(t)+k) >= 0 ----
def gn(t: Nat, d: Nat) -> Nat: ...
def gx(t: Nat, d: Nat, i: Nat) -> Real: ...
def go(t: Nat) -> Nat:
    return 0 if t == 0 else off(9) if t == 1 else off(7)
def gl(t: Nat) -> Nat:
    return off(10) if t == 0 else ln(9) if t == 1 else ln(7)
def gk(t: Nat) -> Real:
    return k0() if t == 0 else dl() if t == 1 else abs(Wt(off(10)+(t-2)))
def cf(t: Nat, k: Nat) -> Real:
    return Wt(k) if t == 0 else -(Wt(off(9)+k) / (2 * Aa(off(9)+k,0))) if t == 1 else 2 * Wt(off(7)+k) if sc(k) == t - 2 else 0
def gep(t: Nat, k: Nat) -> Real:
    return (0.0000001 if t < 2 else 0.00000001) / (abs(cf(t,k)) + 0.000001) * (1 if t == 0 else 2)
def cl(a: Real, c: Real, x: Real, y: Real) -> Real:
    u = -a * (x - c) ** 2
    v = -a * (y - c) ** 2
    return exp((u + v) / 2) * (1 + (u - v) / 2) if -16.1 < u + v and abs(u - v) < 1.999 else 0
def cu(a: Real, c: Real, x: Real, y: Real) -> Real:
    return exp(-a * (x - c) ** 2 + a * (x - y) ** 2 / 4) if a * (x - y) ** 2 < 1.001 else Gn(a, c, max(min(x,y), min(max(x,y), c)))
def gv(t: Nat, d: Nat, i: Nat, k: Nat) -> Real:
    a = Aa(go(t)+k,d)
    c = Cc(go(t)+k,d)
    u = max(Gn(a,c,gx(t,d,i)), max(cu(a,c,gx(t,d,i),gx(t,d,i+1)), cu(a,c,gx(t,d,i),gx(t,d,i-1)))) - gep(t,k)
    return ((0 if i == 0 or i == gn(t,d) else min(cl(a,c,gx(t,d,i),gx(t,d,i+1)), cl(a,c,gx(t,d,i),gx(t,d,i-1)))) if 0 <= cf(t,k) else 0 if u < 0 else u)
def sk(t: Nat, d: Nat, i: Nat) -> Nat:
    return 1 if t == 0 and i < gn(t,d) and gx(t,d,i) < 0 and gx(t,d,i+1) <= 0 else 0
def gok(t: Nat) -> Nat:
    @table(3, max(gn(t,0), max(gn(t,1), gn(t,2))) + 1, gl(t))
    def v(d: Nat, i: Nat, k: Nat) -> Real:
        return gv(t,d,i,k)
    @table(3, max(gn(t,0), max(gn(t,1), gn(t,2))) + 1, gl(t))
    def z(d: Nat, i: Nat, k: Nat) -> Nat:
        return 0 if v(d,i,k) == 0 else 1
    @table(gl(t))
    def w(k: Nat) -> Real:
        return cf(t,k)
    m = sum(3 * gep(t,k) * max(-cf(t,k), 0) for k in range(gl(t))) - gk(t)
    n = gl(t)
    def line(i: Nat, j: Nat) -> Nat:
        @table(n)
        def y(k: Nat) -> Nat:
            return z(0,i,k) * z(1,j,k)
        @table(n)
        def p(k: Nat) -> Real:
            return w(k) * v(0,i,k) * v(1,j,k)
        def blk(l: Nat, b: Nat, s: Nat) -> Real:
            return sum(p(b+k) * v(2,l,b+k) for k in range(s))
        @table(n // 8)
        def yb(b: Nat) -> Nat:
            return sum(y(8*b+k) for k in range(8))
        def node(l: Nat) -> Real:
            return sum(0 if yb(b) == 0 or sum(y(8*b+k) * z(2,l,8*b+k) for k in range(8)) == 0 else blk(l,8*b,8) for b in range(n // 8)) + blk(l, 8*(n//8), n % 8)
        return 1 if all(m <= node(l) for l in range(gn(t,2)+1)) else 0
    return 1 if all(sk(t,0,i) == 1 or sk(t,1,j) == 1 or line(i,j) == 1 for i in range(gn(t,0)+1) for j in range(gn(t,1)+1)) else 0
def mi(e: Nat, k: Nat) -> Nat: ...
assert all(gx(t,d,0) <= Cc(go(t)+k,d) and Cc(go(t)+k,d) <= gx(t,d,gn(t,d)) for t in range(ln(10)+2) for d in range(3) for k in range(gl(t)))
assert all(mi(e,k) < off(10) and mi(e,mi(e,k)) == k and Wt(mi(e,k)) == Wt(k) and all(Ar(mi(e,k),d) == Ar(k,d) and Cr(mi(e,k),d) == (-Cr(k,d) if d == e else Cr(k,d)) for d in range(3)) for e in range(2) for k in range(off(10))) and gok(0) == 1
assert gok(1) == 1
assert all(gok(t+2) == 1 for t in range(ln(10)))
# ---- at most nO levels of the lowered operator lie below mu ----
def nX() -> Nat: ...
def XX(j: Nat, m: Nat) -> Real: ...
def LL(j: Nat, i: Nat) -> Real: ...
def nO() -> Nat: ...
def nG() -> Nat: ...
def GQ(j: Nat, m: Nat) -> Real: ...
def CG(i: Nat, j: Nat) -> Real: ...
def JJ(i: Nat, j: Nat) -> Real:
    return ((1 if j == nH + i and i < nH else real(0)) + (1 if i == nH + j and j < nH else real(0))) / 2
assert psd(nM, lambda i, j: JJ(i,j) + sum(XX(k,i) * XX(k,j) for k in range(nX())) - sum(GQ(k,i) * GQ(k,j) for k in range(nG())))
def yk(k: Nat, l: Nat) -> Real:
    @table(3)
    def s(d: Nat) -> Real:
        return 1 / Aa(k,d) + 1 / Aa(l,d)
    @table(3)
    def e(d: Nat) -> Real:
        return -(Cc(k,d) - Cc(l,d)) ** 2
    p = prod(PI / (Aa(k,d) * Aa(l,d)) for d in range(3))
    def h(t: Real) -> Real:
        x = s(0) + t
        y = s(1) + t
        z = s(2) + t
        return exp(e(0) / x + e(1) / y + e(2) / z) * sqrt(p / (x * y * z))
    return c0(13) * h(0) + sum(abs(Wt(off(13)+t)) * h(4 * Aa(off(13)+t,0)) for t in range(ln(13)))
nW = ln(9)
def bo(i: Nat) -> Nat:
    return off(9) + i if i < nW else off(14 + (i - nW))
def bl(i: Nat) -> Nat:
    return 1 if i < nW else ln(14 + (i - nW))
@table(nW + nM, nW + nM)
def YT(i: Nat, j: Nat) -> Real:
    return sum(Wt(bo(i)+k) * sum(Wt(bo(j)+l) * yk(bo(i)+k, bo(j)+l) for l in range(bl(j))) for k in range(bl(i))) if i <= j else 0
def Y1(i: Nat, j: Nat) -> Real:
    return YT(i,j) if i <= j else YT(j,i)
@table(nW + nM, nW + nX())
def Y2(i: Nat, j: Nat) -> Real:
    return Y1(i,j) if j < nW else sum(XX(j-nW,m) * Y1(i,nW+m) for m in range(nM))
def Y3(i: Nat, j: Nat) -> Real:
    return Y2(i,j) if i < nW else sum(XX(i-nW,m) * Y2(nW+m,j) for m in range(nM))
def dd(j: Nat) -> Real:
    return Wt(off(9)+j) * prod(sqrt(PI / Aa(off(9)+j,d)) for d in range(3)) if j < nW else 1
assert psd(nW + nX(), lambda i, j: (dd(i) if i == j else 0) + sum(LL(i,k) * LL(j,k) for k in range(nO())) - Y3(i,j))
# ---- product bases: set 0 for the lower bound, set 1 for the upper ----
def nB(s: Nat) -> Nat: ...
def nL(s: Nat) -> Nat: ...
def li(s: Nat, a: Nat, d: Nat) -> Nat: ...
def lnt(s: Nat, d: Nat, l: Nat) -> Nat: ...
def lw(s: Nat, d: Nat, l: Nat, t: Nat) -> Real: ...
def lr(s: Nat, d: Nat, l: Nat, t: Nat) -> Real: ...
def lc(s: Nat, d: Nat, l: Nat, t: Nat) -> Real: ...
def CO(s: Nat, i: Nat, a: Nat) -> Real: ...
@table(2, 3, max(nL(0), nL(1)), 2)
def la(s: Nat, d: Nat, l: Nat, t: Nat) -> Real:
    return exp(lr(s,d,l,t))
def LM(s: Nat, d: Nat, l: Nat, m: Nat, e: Nat, f: Nat, A: Real, B: Real, E: Real) -> Real:
    return sum(lw(s,d,l,t) * sum(lw(s,d,m,u) * M1(e, la(s,d,l,t), lc(s,d,l,t), f, la(s,d,m,u), lc(s,d,m,u), A, B, E) for u in range(lnt(s,d,m))) for t in range(lnt(s,d,l)))
nR = 4 + off(9)
def oe(r: Nat, d: Nat) -> Nat:
    return 1 if d == r else 0
def ow(r: Nat) -> Real:
    return -tau if r < 3 else -mu() if r == 3 else Wt(r-4)
@table(nR, 3)
def oa(r: Nat, d: Nat) -> Real:
    return 0 if r < 4 else Aa(r-4,d)
@table(nR, 3)
def ob(r: Nat, d: Nat) -> Real:
    return oa(r,d) * Cc(r-4,d)
@table(nR, 3)
def oc(r: Nat, d: Nat) -> Real:
    return ob(r,d) * Cc(r-4,d)
def LO(s: Nat, r: Nat, q: Nat, d: Nat, l: Nat, m: Nat) -> Real:
    return LM(s,d,l,m,oe(r,d),oe(q,d),oa(r,d)+oa(q,d),ob(r,d)+ob(q,d),oc(r,d)+oc(q,d))
@table(nR, 3, nL(0), nL(0))
def T1(r: Nat, d: Nat, l: Nat, m: Nat) -> Real:
    return LO(0,3,r,d,l,m)
@table(nB(0), nB(0))
def HM(a: Nat, b: Nat) -> Real:
    return sum(ow(r) * prod(T1(r,d,li(0,a,d),li(0,b,d)) for d in range(3)) for r in range(nR))
def PL(k: Nat, r: Nat, d: Nat, m: Nat) -> Real:
    return sum(lw(0,d,m,u) * M1(0, Aa(k,d), Cc(k,d), oe(r,d), la(0,d,m,u), lc(0,d,m,u), oa(r,d), ob(r,d), oc(r,d)) for u in range(lnt(0,d,m)))
@table(nM, nB(0))
def OB(m: Nat, a: Nat) -> Real:
    return sum(Wt(off(14+m)+k) * prod(PL(off(14+m)+k,3,d,li(0,a,d)) for d in range(3)) for k in range(ln(14+m)))
@table(nO(), nM)
def zz(i: Nat, m: Nat) -> Real:
    return sum(CO(0,i,a) * OB(m,a) for a in range(nB(0)))
@table(nO(), nG())
def zg(i: Nat, k: Nat) -> Real:
    return sum(GQ(k,m) * zz(i,m) for m in range(nM))
@table(nO(), nM)
def gh(i: Nat, m: Nat) -> Real:
    return sum(JJ(m,n) * zz(i,n) for n in range(nM))
@table(nO(), nM)
def gg(i: Nat, m: Nat) -> Real:
    return gh(i,m) - sum((zg(i,k) + CG(i,k)) * GQ(k,m) for k in range(nG()))
assert psd(nO(), lambda i, j: (-1 if i == j else 0) + sum(zg(i,k) * zg(j,k) for k in range(nG())) - sum(CG(i,k) * CG(j,k) for k in range(nG())) - (sum(CO(0,i,a) * sum(CO(0,j,b) * HM(a,b) for b in range(nB(0))) for a in range(nB(0))) + sum(gh(j,m) * zz(i,m) for m in range(nM))))
@table(nM, nB(0))
def GB(m: Nat, a: Nat) -> Real:
    return sum(gg(i,m) * CO(0,i,a) for i in range(nO()))
def X1(m: Nat, k: Nat, r: Nat) -> Real:
    @table(3, nL(0))
    def T(d: Nat, l: Nat) -> Real:
        return PL(k,r,d,l)
    return sum(GB(m,a) * (T(0,li(0,a,0)) * T(1,li(0,a,1)) * T(2,li(0,a,2))) for a in range(nB(0)))
R1 = sum(Wt(off(14+m)+k) * sum(ow(r) * X1(m,off(14+m)+k,r) for r in range(nR)) for m in range(nM) for k in range(ln(14+m)))
def bs(a: Nat) -> Nat: ...
def be(a: Nat) -> Nat: ...
@table(nB(0), nB(0))
def DM(a: Nat, b: Nat) -> Real:
    return sum(CO(0,i,a) * CO(0,i,b) for i in range(nO()))
assert all(be(a) <= nB(0) and all((bs(a) <= b and b < be(a)) or DM(a,b) == 0 for b in range(nB(0))) for a in range(nB(0)))
def X2(r: Nat, q: Nat) -> Real:
    @table(3, nL(0), nL(0))
    def T0(d: Nat, l: Nat, m: Nat) -> Real:
        return 0 if oe(r,d) == oe(q,d) and m < l else LO(0,r,q,d,l,m)
    @table(3, nL(0), nL(0))
    def T(d: Nat, l: Nat, m: Nat) -> Real:
        return T0(d,m,l) if oe(r,d) == oe(q,d) and m < l else T0(d,l,m)
    return sum(DM(a,bs(a)+b) * (T(0,li(0,a,0),li(0,bs(a)+b,0)) * T(1,li(0,a,1),li(0,bs(a)+b,1)) * T(2,li(0,a,2),li(0,bs(a)+b,2))) for a in range(nB(0)) for b in range(be(a)-bs(a)))
R2 = sum(2 * sum(ow(r) * ow(q) * X2(r,q) for q in range(r)) + ow(r) * ow(r) * X2(r,r) for r in range(nR))
Elow = show(Ecst + 22 * mu() - 2 * (R2 + 2 * R1 + sum(gg(i,m) * sum(gg(i,n) * SQ(m,n) for n in range(nM)) for i in range(nO()) for m in range(nM))))
# ---- a Slater determinant ----
@table(4, nB(1), nB(1))
def SB(r: Nat, a: Nat, b: Nat) -> Real:
    return prod(LO(1,3,r,d,li(1,a,d),li(1,b,d)) for d in range(3))
@table(11, nB(1))
def SC(i: Nat, a: Nat) -> Real:
    return sum(CO(1,i,b) * SB(3,a,b) for b in range(nB(1)))
@table(23, nB(1), nB(1))
def GP(k: Nat, a: Nat, b: Nat) -> Real:
    return (0 if k == 0 else
      ((CO(1,k//2,a) - sum(GP(k-1,a,c) * SC(k//2,c) for c in range(nB(1))) if b == 0 else 0) if k % 2 == 1 else
       GP(k-2,a,b) + GP(k-1,a,0) * GP(k-1,b,0) / sum(GP(k-1,c,0) * SC(k//2-1,c) for c in range(nB(1)))))
assert all(0 < sum(GP(2*k+1,c,0) * SC(k,c) for c in range(nB(1))) for k in range(11))
def VN(A: Real, n: Nat) -> Real:
    return sum(GP(22,a,b) * prod(LM(1,d,li(1,a,d),li(1,b,d),0,0,A,A*(Rn(n,d)/1000),A*(Rn(n,d)/1000)*(Rn(n,d)/1000)) for d in range(3)) for a in range(nB(1)) for b in range(nB(1)))
def E1(A: Real, a: Real, c: Real, b: Real, e: Real, d: Nat, n: Nat, o: Nat) -> Real:
    p = a + b
    q = (a * c + b * e) / p
    s = A * p / (A + p)
    return LM(1,d,n,o,0,0,s,s*q,s*q*q + a*b/p*(c-e)**2) * sqrt(PI / (A + p))
def E2(A: Real, d: Nat, l: Nat, m: Nat, n: Nat, o: Nat) -> Real:
    return sum(lw(1,d,l,t) * sum(lw(1,d,m,u) * E1(A, la(1,d,l,t), lc(1,d,l,t), la(1,d,m,u), lc(1,d,m,u), d, n, o) for u in range(lnt(1,d,m))) for t in range(lnt(1,d,l)))
def VE(A: Real) -> Real:
    @table(3, nL(1), nL(1), nL(1), nL(1))
    def T(d: Nat, l: Nat, m: Nat, n: Nat, o: Nat) -> Real:
        return E2(A,d,l,m,n,o) if l <= m and n <= o and 0 < lnt(1,d,o) else 0
    def row(a: Nat, b: Nat) -> Real:
        g = 2 * GP(22,a,b)
        def U(d: Nat, c: Nat, e: Nat) -> Real:
            return T(d, min(li(1,a,d),li(1,b,d)), max(li(1,a,d),li(1,b,d)), min(li(1,c,d),li(1,e,d)), max(li(1,c,d),li(1,e,d)))
        return sum((g * GP(22,c,e) - GP(22,a,c) * GP(22,b,e)) * (U(0,c,e) * U(1,c,e) * U(2,c,e)) for c in range(nB(1)) for e in range(nB(1)))
    return sum(row(a,b) for a in range(nB(1)) for b in range(nB(1)))
Eup = show(Enn + 231 * c0(11) - 2 * (1/2 + 84 * ep(11)) * sum(GP(22,a,b) * SB(r,a,b) for r in range(3) for a in range(nB(1)) for b in range(nB(1)))
    - 2 * sum(Zn(n) * sum(abs(Wt(off(12)+k)) * VN(Aa(off(12)+k,0), n) for k in range(ln(12))) for n in range(7))
    + sum(abs(Wt(off(11)+k)) * VE(Aa(off(11)+k,0)) for k in range(ln(11))))
assert -129.4945 <= Elow and Eup < -119.1724
```

The certificate's arrays, by value or by size: NP = 11586; Wt: 11586; Ar: 11586 × 3; Cr: 11586 × 3; off: 996; ln: 996; nK = 135; nE = 307; sc = [0, 1, 2, 3, 4, 5, 6, 3, 4, 5, 6, 3, 4, 5, 6, 3, 3, 3, 3, 4, 4, 3, 3, 3, 3, 7, 8, 4, 4, 4, 4, 4, 4]; ch: 11586; mu = -0.23445062585724236; dl = 0.12282317966477947; k0 = 0.22046798670022189; nX = 741; XX: 741 × 847; LL: 3972 × 23; nO = 23; nG = 714; GQ: 714 × 847; CG: 23 × 714; lam: 135; mA: 135; mC: 135; mF: 135; me: 135; c0: 14; ep: 14; r0: 14 × 34940; rn = [153392, 131936, 159872, 60336, 60336, 60336, 60336, 16, 16, 16, 29872, 53392, 559008, 49008]; gn: 11 × 3; gx: 11 × 3 × 546; nB = [251, 67]; nL = [58, 48]; li: 2 × 251 × 3; lnt: 2 × 3 × 58; lw: 2 × 3 × 58 × 2; lr: 2 × 3 × 58 × 2; lc: 2 × 3 × 58 × 2; CO: 2 × 23 × 251; bs: 251; be: 251; mi: 2 × 3475.

The calls to `show` printed:

```text
[-57.70887121982644200131956 +/- 4.97e-24]
[-129.4936169579798001699580 +/- 1.41e-19]
[-119.1724463761179352295022 +/- 4.71e-23]
```

## Proof

Comments that start with `-->` or `/->` are Lean's own output: what is new in the first goal and its hypotheses before the next tactic, apart from very long entries. In them, … is a subterm that hasn't changed since that goal or hypothesis was last shown.

```lean
noncomputable section
open MeasureTheory Finset Function Real SchwartzMap
set_option maxHeartbeats 400000
namespace Q
section
variable {α : Type*} [MeasureSpace α] {f g : α → ℝ} {r s : ℝ}
def HI (f : α → ℝ) (r : ℝ) := Integrable f ∧ ∫ x, f x = r
lemma HI.add (h : HI f r) (k : HI g s) : HI (fun x => f x + g x) (r+s) :=
  ⟨h.1.add k.1, by rw [integral_add h.1 k.1, h.2, k.2]⟩
lemma HI.sub (h : HI f r) (k : HI g s) : HI (fun x => f x - g x) (r-s) :=
  ⟨h.1.sub k.1, by rw [integral_sub h.1 k.1, h.2, k.2]⟩
lemma HI.mul (h : HI f r) (c : ℝ) : HI (fun x => c * f x) (c*r) :=
  ⟨h.1.const_mul c, by rw [integral_const_mul, h.2]⟩
lemma HI.sum {ι} (t : Finset ι) {f : ι → α → ℝ} {r : ι → ℝ} (h : ∀ i ∈ t, HI (f i) (r i)) :
    HI (fun x => ∑ i ∈ t, f i x) (∑ i ∈ t, r i) := …  -- left out, as it's much like another proof
lemma HI.ae (h : HI f r) (k : HI g s) (l : ∀ᵐ x, f x ≤ g x) : r ≤ s := by
  rw [← h.2, ← k.2]; exact integral_mono_ae h.1 k.1 l
lemma HI.le (h : HI f r) (k : HI g s) (l : ∀ x, f x ≤ g x) : r ≤ s := h.ae k (.of_forall l)
lemma HI.cg (h : HI f r) (l : ∀ x, g x = f x) (e : s = r := by rfl) : HI g s := by
  rwa [funext l, e]
lemma hi (h : Integrable f) : HI f (∫ x, f x) := ⟨h, rfl⟩
end
section
variable {X : Type} [NormedAddCommGroup X] [NormedSpace ℝ X] [FiniteDimensional ℝ X] [MeasureSpace X]
  [BorelSpace X] [(volume : Measure X).IsAddHaarMeasure] {N : ℕ}
def ml : 𝓢(X,ℝ) →ₗ[ℝ] 𝓢(X,ℝ) →L[ℝ] 𝓢(X,ℝ) := SchwartzMap.pairing (ContinuousLinearMap.mul ℝ ℝ)
@[simp] lemma ml_ap (u v : 𝓢(X,ℝ)) (x) : ml u v x = u x * v x := rfl
def ip : 𝓢(X,ℝ) →ₗ[ℝ] 𝓢(X,ℝ) →ₗ[ℝ] ℝ := LinearMap.mk₂ ℝ (fun u v => integralCLM ℝ volume (ml u v))
  (by simp only [map_add, ContinuousLinearMap.add_apply]; simp) (by simp only [map_smul, ContinuousLinearMap.smul_apply]; /-> ⊢ ∀ (c : ℝ) (m n : 𝓢(X, ℝ)), True -/ simp)
  (by simp only [map_add]; simp) (by simp only [map_smul]; simp)
lemma ipd (u v : 𝓢(X,ℝ)) : ip u v = ∫ x, u x * v x := rfl
lemma ipI (u v : 𝓢(X,ℝ)) : HI (fun x => u x * v x) (ip u v) := ⟨(ml u v).integrable, rfl⟩
lemma ips (u v : 𝓢(X,ℝ)) : ip u v = ip v u := by simp [ipd, mul_comm]
lemma ip0 (u : 𝓢(X,ℝ)) : 0 ≤ ip u u := integral_nonneg fun _ => mul_self_nonneg _
lemma sbd (u : 𝓢(X,ℝ)) : ∃ C, ∀ x, |u x| ≤ C := ⟨_, u.norm_le_seminorm ℝ⟩
def bb (x : X) : ℝ := ((1+‖x‖)^(Module.finrank ℝ X+1))⁻¹
lemma bb0 (x : X) : 0 < bb x := by unfold bb; /-> ⊢ 0 < ((1 + ‖x‖) ^ (Module.finrank ℝ X + 1))⁻¹ -/ positivity
lemma bb1 (x : X) : bb x ≤ 1 := inv_le_one_of_one_le₀ (one_le_pow₀ (by simp))
lemma bbc : Continuous (bb (X:=X)) := Continuous.inv₀ (by fun_prop) fun x => by positivity
lemma bbI : Integrable (bb (X:=X)) := by
  refine (integrable_one_add_norm (r := (Module.finrank ℝ X+1 : ℕ)) (by simp)).congr (.of_forall fun x => ?_)
  --> x : X  ⊢ (fun x => (1 + ‖x‖) ^ (-↑(Module.finrank ℝ X + 1))) x = bb x
  simp only [bb]; /-> ⊢ (1 + ‖x‖) ^ (-↑(Module.finrank ℝ X + 1)) = ((1 + ‖x‖) ^ (Module.finrank ℝ X + 1))⁻¹ -/ rw [rpow_neg (by positivity), rpow_natCast]
lemma sbb (u : 𝓢(X,ℝ)) : ∃ C, ∀ x, |u x| ≤ C * bb x := by
  have := fun x => one_add_le_sup_seminorm_apply (𝕜:=ℝ) (m := (Module.finrank ℝ X+1,0)) le_rfl le_rfl u x
  --> this : ∀ (x : X), (1 + ‖x‖) ^ (Module.finrank ℝ X + 1, 0).1 * ‖iteratedFDeriv ℝ (Module.finrank ℝ X + 1, 0).2 (⇑u) x‖ ≤ 2 ^ (Module.finrank ℝ X + 1, 0).1 * ((Iic (Module.finrank ℝ X + 1, 0)).sup fun m => SchwartzMap.seminorm ℝ m.1 m.2) u
  generalize (2:ℝ)^_ * _ = C at this
  --> C : ℝ;  this : ∀ (x : X), … ≤ C
  refine ⟨C, fun x => ?_⟩
  --> x : X
  rw [bb, le_mul_inv_iff₀ (by positivity), mul_comm]; /-> ⊢ (1 + ‖x‖) ^ (Module.finrank ℝ X + 1) * |u x| ≤ C -/ simpa using this x
lemma pb0 (s : Finset (Fin N)) (x : Fin N → X) : 0 < ∏ i ∈ s, bb (x i) := prod_pos fun _ _ => bb0 _
def NS (X : Type) [NormedAddCommGroup X] [NormedSpace ℝ X] [MeasureSpace X] (N : ℕ) : Submodule ℝ ((Fin N → X) → ℝ) where
  carrier := {f | Measurable f ∧ ∃ C, ∀ x, |f x| ≤ C * ∏ i, bb (x i)}
  add_mem' := by
    --> ⊢ ∀ {a b : (Fin N → X) → ℝ}, a ∈ {f | Measurable f ∧ ∃ C, ∀ (x : Fin N → X), |f x| ≤ C * ∏ i, bb (x i)} → b ∈ {f | Measurable f ∧ ∃ C, ∀ (x : Fin N → X), |f x| ≤ C * ∏ i, bb (x i)} → a + b ∈ {f | Measurable f ∧ ∃ C, ∀ (x : Fin N → X), |f x| ≤ C * ∏ i, bb (x i)}
    rintro f g ⟨a,C,b⟩ ⟨c,D,d⟩
    --> f g : (Fin N → X) → ℝ;  a : Measurable f;  C : ℝ;  b : ∀ (x : Fin N → X), |f x| ≤ C * ∏ i, bb (x i)
    --> c : Measurable g;  D : ℝ;  d : ∀ (x : Fin N → X), |g x| ≤ D * ∏ i, bb (x i)
    --> ⊢ f + g ∈ {f | Measurable f ∧ ∃ C, ∀ (x : Fin N → X), |f x| ≤ C * ∏ i, bb (x i)}
    exact ⟨a.add c, C+D, fun x => (abs_add_le _ _).trans (by linarith [b x, d x])⟩
  zero_mem' := ⟨measurable_const, 0, by simp⟩
  smul_mem' := by
    --> ⊢ ∀ (c : ℝ) {x : (Fin N → X) → ℝ}, x ∈ {f | Measurable f ∧ ∃ C, ∀ (x : Fin N → X), |f x| ≤ C * ∏ i, bb (x i)} → c • x ∈ {f | Measurable f ∧ ∃ C, ∀ (x : Fin N → X), |f x| ≤ C * ∏ i, bb (x i)}
    rintro c f ⟨a,C,b⟩
    --> c : ℝ;  f : (Fin N → X) → ℝ;  a : Measurable f;  C : ℝ
    --> b : ∀ (x : Fin N → X), |f x| ≤ C * ∏ i, bb (x i)
    --> ⊢ c • f ∈ {f | Measurable f ∧ ∃ C, ∀ (x : Fin N → X), |f x| ≤ C * ∏ i, bb (x i)}
    exact ⟨a.const_mul c, |c| * C, fun x => by
      --> x : Fin N → X  ⊢ |(c • f) x| ≤ |c| * C * ∏ i, bb (x i)
      simp only [Pi.smul_apply, smul_eq_mul, abs_mul, mul_assoc]; gcongr; /-> ⊢ |f x| ≤ C * ∏ i, bb (x i) -/ exact b x⟩
lemma nI (f : NS X N) : Integrable f.1 := by
  obtain ⟨a,C,b⟩ := f.2
  --> a : Measurable ↑f;  C : ℝ;  b : ∀ (x : Fin N → X), |↑f x| ≤ C * ∏ i, bb (x i)
  exact ((Integrable.fintype_prod fun _ : Fin N => bbI (X:=X)).const_mul C).mono' a.aestronglyMeasurable (.of_forall b)
lemma nBd (f : NS X N) : ∃ C, ∀ x, |f.1 x| ≤ C := by
  obtain ⟨a,C,b⟩ := f.2
  --> a : Measurable ↑f;  C : ℝ;  b : ∀ (x : Fin N → X), |↑f x| ≤ C * ∏ i, bb (x i)
  exact ⟨|C| * 1, fun x => (b x).trans (mul_le_mul (le_abs_self _) (prod_le_one (fun _ _ => (bb0 _).le) fun _ _ => bb1 _) (pb0 _ _).le (abs_nonneg _))⟩
lemma nMu {g : (Fin N → X) → ℝ} (f : NS X N) (m : Measurable g) (h : ∃ D, ∀ x, |g x| ≤ D) : (fun x => g x * f.1 x) ∈ NS X N := by
  obtain ⟨a,C,b⟩ := f.2
  --> a : Measurable ↑f;  C : ℝ;  b : ∀ (x : Fin N → X), |↑f x| ≤ C * ∏ i, bb (x i)
  obtain ⟨D,d⟩ := h
  --> D : ℝ;  d : ∀ (x : Fin N → X), |g x| ≤ D
  exact ⟨m.mul a, D*C, fun x => by
    --> x : Fin N → X  ⊢ |(fun x => g x * ↑f x) x| ≤ D * C * ∏ i, bb (x i)
    rw [abs_mul, mul_assoc]; /-> ⊢ |g x| * |↑f x| ≤ D * (C * ∏ i, bb (x i)) -/ exact mul_le_mul (d x) (b x) (abs_nonneg _) ((abs_nonneg _).trans (d x))⟩
lemma nP (u : Fin N → 𝓢(X,ℝ)) : (fun x => ∏ i, u i (x i)) ∈ NS X N := by
  choose C h using fun i => sbb (u i)
  --> C : Fin N → ℝ;  h : ∀ (i : Fin N) (x : X), |(u i) x| ≤ C i * bb x
  refine ⟨Continuous.measurable (by fun_prop), ∏ i, C i, fun x => ?_⟩
  --> x : Fin N → X  ⊢ |(fun x => ∏ i, (u i) (x i)) x| ≤ (∏ i, C i) * ∏ i, bb (x i)
  rw [abs_prod, ← prod_mul_distrib]; gcongr; /-> x : Fin N;  a✝ : x ∈ univ  ⊢ |(u x) (x✝ x)| ≤ C x * bb (x✝ x) -/ apply h
lemma nC {f : (Fin N → X) → ℝ} (c : Continuous f) (h : HasCompactSupport f) : f ∈ NS X N := by
  have := bbc (X:=X)
  --> this : Continuous bb
  obtain ⟨C,k⟩ := (c.mul (Continuous.inv₀ (by fun_prop) fun x => (pb0 univ x).ne')).bounded_above_of_compact_support h.mul_right
  --> C : ℝ;  k : ∀ (x : Fin N → X), ‖(f * (fun x => ∏ i, bb (x i))⁻¹) x‖ ≤ C
  refine ⟨c.measurable, C, fun x => ?_⟩
  --> x : Fin N → X  ⊢ |f x| ≤ C * ∏ i, bb (x i)
  have := k x
  --> this : ‖(f * (fun x => ∏ i, bb (x i))⁻¹) x‖ ≤ C
  simp only [Pi.mul_apply, Pi.inv_apply, norm_eq_abs] at this
  --> this : |f x * (∏ i, bb (x i))⁻¹| ≤ C
  rwa [abs_mul, abs_inv, abs_of_pos (pb0 _ x), mul_inv_le_iff₀ (pb0 _ x)] at this
lemma nII (f g : NS X N) : Integrable fun x => f.1 x * g.1 x := nI ⟨_, nMu g f.2.1 (nBd f)⟩
def B : NS X N →ₗ[ℝ] NS X N →ₗ[ℝ] ℝ := LinearMap.mk₂ ℝ (fun f g => ∫ x, f.1 x * g.1 x)
  (by intros; simp [add_mul, integral_add (nII _ _) (nII _ _)]) (by simp [mul_assoc, integral_const_mul])
  (by intros; simp [mul_add, integral_add (nII _ _) (nII _ _)]) (by intro c f g; /-> c : ℝ;  f g : ↥(NS X N)  ⊢ ∫ (x : Fin N → X), ↑f x * ↑(c • g) x = c • ∫ (x : Fin N → X), ↑f x * ↑g x -/ simp [mul_left_comm _ c, integral_const_mul])
lemma Bd (f g : NS X N) : B f g = ∫ x, f.1 x * g.1 x := rfl
lemma BI (f g : NS X N) : HI (fun x => f.1 x * g.1 x) (B f g) := ⟨nII f g, rfl⟩
lemma Bs (f g : NS X N) : B f g = B g f := by simp [Bd, mul_comm]
lemma B0 (f : NS X N) : 0 ≤ B f f := integral_nonneg fun _ => mul_self_nonneg _
lemma ib {α} [MeasurableSpace α] {μ : Measure α} {f g : α → ℝ} (h : Integrable f μ) (m : Measurable g) (b : ∃ C, ∀ x, |g x| ≤ C) :
    Integrable (fun x => f x * g x) μ := h.mul_bdd m.aestronglyMeasurable (.of_forall b.choose_spec)
lemma ibn {α} [MeasurableSpace α] {μ : Measure α} {f : α → ℝ} (h : Integrable f μ) (g : NS X N) {p : α → Fin N → X} (m : Measurable p) :
    Integrable (fun x => f x * g.1 (p x)) μ := ib h (g.2.1.comp m) ((nBd g).imp fun _ h _ => h _)
lemma pup (f : Fin N → X → ℝ) (x : Fin N → X) (i y) : ∏ j, f j (update x i y j) = f i y * ∏ j ∈ univ.erase i, f j (x j) := …  -- left out, as it's much like another proof
lemma Em (i : Fin N) (u v : 𝓢(X,ℝ)) (f : NS X N) : (fun x => u (x i) * ∫ y, v y * f.1 (update x i y)) ∈ NS X N := by
  obtain ⟨a,C,b⟩ := f.2
  --> a : Measurable ↑f;  C : ℝ;  b : ∀ (x : Fin N → X), |↑f x| ≤ C * ∏ i, bb (x i)
  obtain ⟨D,d⟩ := sbb u
  --> D : ℝ;  d : ∀ (x : X), |u x| ≤ D * bb x
  obtain ⟨F,e⟩ := sbd v
  --> F : ℝ;  e : ∀ (x : X), |v x| ≤ F
  refine ⟨Measurable.mul (by fun_prop) ?_, D*F*C*∫ y : X, bb y, fun x => ?_⟩
  --> ⊢ Measurable fun x => ∫ (y : X), v y * ↑f (update x i y)
  · exact (StronglyMeasurable.integral_prod_right' (f := fun p : (Fin N → X) × X => v p.2 * f.1 (update p.1 i p.2)) (Measurable.stronglyMeasurable (by fun_prop))).measurable
  --> x : Fin N → X
  --> ⊢ |(fun x => u (x i) * ∫ (y : X), v y * ↑f (update x i y)) x| ≤ (D * F * C * ∫ (y : X), bb y) * ∏ i, bb (x i)
  have : |∫ y, v y * f.1 (update x i y)| ≤ ∫ y : X, (F*C*∏ j ∈ univ.erase i, bb (x j)) * bb y := by
    refine norm_integral_le_of_norm_le (f := fun y => v y * f.1 (update x i y)) (bbI.const_mul _) (.of_forall fun y => ?_)
    --> y : X  ⊢ ‖v y * ↑f (update x i y)‖ ≤ (F * C * ∏ j ∈ univ.erase i, bb (x j)) * bb y
    rw [norm_mul]
    --> ⊢ ‖v y‖ * ‖↑f (update x i y)‖ ≤ (F * C * ∏ j ∈ univ.erase i, bb (x j)) * bb y
    refine (mul_le_mul (e y) (b _) (abs_nonneg _) ((abs_nonneg _).trans (e y))).trans ?_
    --> ⊢ F * (C * ∏ i_1, bb (update x i y i_1)) ≤ (F * C * ∏ j ∈ univ.erase i, bb (x j)) * bb y
    rw [pup fun _ => bb]; /-> ⊢ F * (C * (bb y * ∏ j ∈ univ.erase i, bb (x j))) ≤ (F * C * ∏ j ∈ univ.erase i, bb (x j)) * bb y -/ linarith
  rw [abs_mul]
  --> ⊢ |u (x i)| * |∫ (y : X), v y * ↑f (update x i y)| ≤ (D * F * C * ∫ (y : X), bb y) * ∏ i, bb (x i)
  refine (mul_le_mul (d _) this (abs_nonneg _) ((abs_nonneg _).trans (d _))).trans ?_
  --> ⊢ D * bb (x i) * ∫ (y : X), (F * C * ∏ j ∈ univ.erase i, bb (x j)) * bb y ≤ …
  rw [integral_const_mul, ← mul_prod_erase _ _ (mem_univ i)]; /-> ⊢ D * bb (x i) * (… * ∫ (a : X), bb a) ≤ (D * F * C * ∫ (y : X), bb y) * (bb (x i) * ∏ x_1 ∈ univ.erase i, bb (x x_1)) -/ linarith
lemma sI (i : Fin N) (v : 𝓢(X,ℝ)) (f : NS X N) (x) : Integrable fun y => v y * f.1 (update x i y) := ibn v.integrable f (by fun_prop)
def E (i : Fin N) (u v : 𝓢(X,ℝ)) : NS X N →ₗ[ℝ] NS X N where
  toFun f := ⟨_, Em i u v f⟩
  map_add' f g := by ext x; /-> x : Fin N → X  ⊢ ↑⟨fun x => u (x i) * ∫ (y : X), v y * ↑(f + g) (update x i y), ⋯⟩ x = ↑(⟨fun x => u (x i) * ∫ (y : X), v y * ↑f (update x i y), ⋯⟩ + ⟨fun x => u (x i) * ∫ (y : X), v y * ↑g (update x i y), ⋯⟩) x -/ simp [mul_add, integral_add (sI i v f x) (sI i v g x)]
  map_smul' c f := by ext x; /-> x : Fin N → X  ⊢ ↑⟨fun x => u (x i) * ∫ (y : X), v y * ↑(c • f) (update x i y), ⋯⟩ x = ↑((RingHom.id ℝ) c • ⟨fun x => u (x i) * ∫ (y : X), v y * ↑f (update x i y), ⋯⟩) x -/ simp [mul_left_comm _ c, integral_const_mul]
lemma Ed (i : Fin N) (u v : 𝓢(X,ℝ)) (f x) : (E i u v f).1 x = u (x i) * ∫ y, v y * f.1 (update x i y) := rfl
lemma swp (i : Fin N) : MeasurePreserving (fun p : (Fin N → X) × X => (update p.1 i p.2, p.1 i)) (volume.prod volume) (volume.prod volume) := by
  obtain _ | n := N
  --> i : Fin 0
  · exact i.elim0
  --> n : ℕ;  i : Fin (n + 1)
  have e := (volume_preserving_piFinSuccAbove (fun _ : Fin (n+1) => X) i)
  --> e : MeasurePreserving (⇑(MeasurableEquiv.piFinSuccAbove (fun x => X) i)) volume volume
  have I := MeasurePreserving.id (volume : Measure X)
  --> I : MeasurePreserving id volume volume
  have s := Measure.measurePreserving_swap (μ := (volume : Measure X)) (ν := (volume : Measure (Fin n → X)))
  --> s : MeasurePreserving Prod.swap (volume.prod volume) (volume.prod volume)
  have a := measurePreserving_prodAssoc (volume : Measure (X)) (volume : Measure (Fin n → X)) (volume : Measure X)
  --> a : MeasurePreserving (⇑MeasurableEquiv.prodAssoc) ((volume.prod volume).prod volume) (volume.prod (volume.prod volume))
  have := (e.symm.prod I).comp (a.symm.comp (Measure.measurePreserving_swap.comp ((s.comp e).prod I)))
  --> this : MeasurePreserving (Prod.map (⇑(MeasurableEquiv.piFinSuccAbove (fun x => X) i).symm) id ∘ ⇑MeasurableEquiv.prodAssoc.symm ∘ Prod.swap ∘ Prod.map (Prod.swap ∘ ⇑(MeasurableEquiv.piFinSuccAbove (fun x => X) i)) id) (volume.prod volume) (volume.prod volume)
  convert this using 1
  --> ⊢ … = Prod.map (⇑(MeasurableEquiv.piFinSuccAbove (fun x => X) i).symm) id ∘ ⇑MeasurableEquiv.prodAssoc.symm ∘ Prod.swap ∘ Prod.map (Prod.swap ∘ ⇑(MeasurableEquiv.piFinSuccAbove (fun x => X) i)) id
  ext1 p
  --> p : (Fin (n + 1) → X) × X  ⊢ (update p.1 i p.2, p.1 i) = (… ∘ …) p
  simp [MeasurableEquiv.prodAssoc, Fin.insertNthEquiv]
lemma swI (i : Fin N) {F : (Fin N → X) × X → ℝ} (h : Integrable F (volume.prod volume)) :
    HI (fun x => ∫ y, F (update x i y, x i)) (∫ x, ∫ y, F (x,y)) := by
  have k := (swp (X:=X) i).integrable_comp_of_integrable h
  --> k : Integrable (F ∘ fun p => (update p.1 i p.2, p.1 i)) (volume.prod volume)
  refine ⟨k.integral_prod_left, (integral_prod _ k).symm.trans ?_⟩
  --> ⊢ ∫ (z : (Fin N → X) × X), (F ∘ fun p => (update p.1 i p.2, p.1 i)) z ∂volume.prod volume = ∫ (x : Fin N → X) (y : X), F (x, y)
  rw [← integral_prod _ h]
  --> ⊢ … = ∫ (z : (Fin N → X) × X), F z ∂volume.prod volume
  have := integral_map (swp (X:=X) i).aemeasurable (f := F) (by rw [(swp i).map_eq]; /-> ⊢ AEStronglyMeasurable F (volume.prod volume) -/ exact h.1)
  --> this : ∫ (y : (Fin N → X) × X), F y ∂Measure.map (fun p => (update p.1 i p.2, p.1 i)) (volume.prod volume) = ∫ (x : (Fin N → X) × X), F (update x.1 i x.2, x.1 i) ∂volume.prod volume
  rw [(swp i).map_eq] at this; /-> this : ∫ (y : (Fin N → X) × X), F y ∂volume.prod volume = … -/ exact this.symm
def rho (x : X) : ℝ := (∫ y : X, bb y)⁻¹ * bb x
lemma bbp : 0 < ∫ y : X, bb y := integral_pos_of_integrable_nonneg_nonzero bbc bbI (fun _ => (bb0 _).le) (bb0 0).ne'
lemma rho0 (x : X) : 0 ≤ rho x := (mul_pos (inv_pos.2 bbp) (bb0 _)).le
lemma rhoI : HI (rho (X:=X)) 1 := ((hi bbI).mul _).cg (fun _ => rfl) (inv_mul_cancel₀ bbp.ne').symm
lemma HI.sl {F : (Fin N → X) → ℝ} {r} (h : HI F r) (i : Fin N) : HI (fun x => rho (x i) * ∫ y, F (update x i y)) r :=
  (swI i (h.1.mul_prod rhoI.1)).cg (fun x => by simp only [integral_mul_const]; ring) (by simp [integral_const_mul, rhoI.2, h.2])
lemma Esl (i : Fin N) (u v : 𝓢(X,ℝ)) (f g) : HI (fun x => rho (x i) * ((∫ y, u y * f.1 (update x i y)) * ∫ y, v y * g.1 (update x i y))) (B f (E i u v g)) :=
  ((BI f (E i u v g)).sl i).cg fun x => by
    --> ⊢ rho (x i) * ((∫ (y : X), u y * ↑f (update x i y)) * ∫ (y : X), v y * ↑g (update x i y)) = rho (x i) * ∫ (y : X), ↑f (update x i y) * ↑((E i u v) g) (update x i y)
    congr 1; rw [← integral_mul_const]; congr 1; ext y; simp only [Ed, update_self, update_idem]; /-> y : X  ⊢ u y * ↑f (update x i y) * ∫ (y : X), v y * ↑g (update x i y) = ↑f (update x i y) * (u y * ∫ (y : X), v y * ↑g (update x i y)) -/ ring
lemma Ea (i : Fin N) (u v : 𝓢(X,ℝ)) (f g) : B (E i u v f) g = B f (E i v u g) := by
  rw [Bs, ← (Esl ..).2, ← (Esl ..).2]; congr 1; ext x; /-> x : Fin N → X  ⊢ (fun x => rho (x i) * ((∫ (y : X), u y * ↑g (update x i y)) * ∫ (y : X), v y * ↑f (update x i y))) x = (fun x => rho (x i) * ((∫ (y : X), v y * ↑f (update x i y)) * ∫ (y : X), u y * ↑g (update x i y))) x -/ ring
lemma EE (i : Fin N) (p q r t : 𝓢(X,ℝ)) (f) : E i p q (E i r t f) = ip q r • E i p t f := by
  ext x; simp only [Ed, update_self, update_idem, ← mul_assoc, integral_mul_const, ipd, Submodule.coe_smul, Pi.smul_apply, smul_eq_mul]; /-> x : Fin N → X  ⊢ (p (x i) * ∫ (a : X), q a * r a) * ∫ (y : X), t y * ↑f (update x i y) = (∫ (x : X), q x * r x) * p (x i) * ∫ (y : X), t y * ↑f (update x i y) -/ ring
lemma E2 {i j : Fin N} (h : i ≠ j) (p q r t : 𝓢(X,ℝ)) (f x) : (E i p q (E j r t f)).1 x =
    p (x i) * r (x j) * ∫ y, ∫ z, q y * t z * f.1 (update (update x i y) j z) := by
  simp only [Ed, update_of_ne h.symm, ← integral_const_mul]; congr 1; ext y; congr 1; ext z; /-> y z : X  ⊢ p (x i) * (q y * (r (x j) * (t z * ↑f (update (update x i y) j z)))) = p (x i) * r (x j) * (q y * t z * ↑f (update (update x i y) j z)) -/ ring
lemma Ec {i j : Fin N} (h : i ≠ j) (p q r t : 𝓢(X,ℝ)) (f) : E i p q (E j r t f) = E j r t (E i p q f) := by
  ext x; rw [E2 h, E2 h.symm, integral_integral_swap]
  --> x : Fin N → X
  --> ⊢ p (x i) * r (x j) * ∫ (y : X) (x_1 : X), q x_1 * t y * ↑f (update (update x i x_1) j y) = r (x j) * p (x i) * ∫ (y : X) (z : X), t y * q z * ↑f (update (update x j y) i z)
  · simp only [update_comm h, mul_comm]
  --> x : Fin N → X
  --> ⊢ Integrable (uncurry fun y z => q y * t z * ↑f (update (update x i y) j z)) (volume.prod volume)
  · exact ibn (q.integrable.mul_prod t.integrable) f (by fun_prop)
def AS (s : Finset (Fin N)) (f : NS X N) := ∀ i ∈ s, ∀ j ∈ s, i ≠ j → ∀ x, f.1 (x ∘ Equiv.swap i j) = -f.1 x
lemma Ex {i j : Fin N} (h : i ≠ j) (p q r t : 𝓢(X,ℝ)) (f : NS X N) (a : ∀ x, f.1 (x ∘ Equiv.swap i j) = -f.1 x) :
    E i p q (E j r t f) + E i p t (E j r q f) = 0 := by
  rw [Ec h p t]; ext x
  --> x : Fin N → X  ⊢ ↑((E i p q) ((E j r t) f) + (E j r q) ((E i p t) f)) x = ↑0 x
  have this (y z) : f.1 (update (update x j y) i z) = -f.1 (update (update x i y) j z) := by
    rw [← a]; refine congrArg f.1 (funext fun k => ?_); simp only [comp, update_apply, Equiv.swap_apply_def]; /-> k : Fin N  ⊢ (if k = i then z else if k = j then y else x k) = if (if k = i then j else if k = j then i else k) = j then z else if (if k = i then j else if k = j then i else k) = i then y else x (if k = i then j else if k = j then i else k) -/ grind
  simp [E2 h, E2 h.symm, this, integral_neg]; /-> ⊢ (p (x i) * r (x j) * ∫ (y : X) (z : X), q y * t z * ↑f (update (update x i y) j z)) + -(r (x j) * p (x i) * ∫ (a : X) (a_1 : X), q a * t a_1 * ↑f (update (update x i a) j a_1)) = 0 -/ ring
def H (s : Finset (Fin N)) (u v : 𝓢(X,ℝ)) : NS X N →ₗ[ℝ] NS X N := ∑ i ∈ s, E i u v
lemma Hd (s : Finset (Fin N)) (u v : 𝓢(X,ℝ)) (f) : H s u v f = ∑ i ∈ s, E i u v f := by simp [H]
lemma Ha (s : Finset (Fin N)) (u v : 𝓢(X,ℝ)) (f g) : B (H s u v f) g = B f (H s v u g) := by simp [Hd, Ea]
lemma HH (s k : Finset (Fin N)) (p q r t : 𝓢(X,ℝ)) (f) : H s p q (H k r t f) = ∑ i ∈ s, ∑ j ∈ k, E i p q (E j r t f) := by
  rw [Hd]; /-> ⊢ ∑ i ∈ s, (E i p q) ((H k r t) f) = ∑ i ∈ s, ∑ j ∈ k, (E i p q) ((E j r t) f) -/ simp [Hd]
lemma HR {s} {f : NS X N} (a : AS s f) (p q r t : 𝓢(X,ℝ)) :
    H s p q (H s r t f) + H s p t (H s r q f) = ip q r • H s p t f + ip t r • H s p q f := by
  rw [HH, HH]; simp only [Hd, smul_sum, ← sum_add_distrib]
  --> ⊢ ∑ x ∈ s, ∑ x_1 ∈ s, ((E x p q) ((E x_1 r t) f) + (E x p t) ((E x_1 r q) f)) = ∑ x ∈ s, ((ip q) r • (E x p t) f + (ip t) r • (E x p q) f)
  refine sum_congr rfl fun i hi => ?_
  --> i : Fin N;  hi : i ∈ s
  --> ⊢ ∑ x ∈ s, ((E i p q) ((E x r t) f) + (E i p t) ((E x r q) f)) = (ip q) r • (E i p t) f + (ip t) r • (E i p q) f
  rw [sum_eq_single_of_mem i hi fun j hj n => Ex n.symm _ _ _ _ _ (a i hi j hj n.symm), EE, EE]
lemma Hc (s k : Finset (Fin N)) (p q r t : 𝓢(X,ℝ)) (f) (h : Disjoint s k ∨ ip q r = 0 ∧ ip t p = 0) : H s p q (H k r t f) = H k r t (H s p q f) := by
  rw [HH, HH, sum_comm]
  --> ⊢ ∑ y ∈ k, ∑ x ∈ s, (E x p q) ((E y r t) f) = ∑ i ∈ k, ∑ j ∈ s, (E i r t) ((E j p q) f)
  refine sum_congr rfl fun j hj => sum_congr rfl fun i hi => ?_
  --> j : Fin N;  hj : j ∈ k;  i : Fin N;  hi : i ∈ s  ⊢ (E i p q) ((E j r t) f) = (E j r t) ((E i p q) f)
  by_cases e : i = j
  --> e : i = j
  · subst e; rcases h with h | h
    --> hj : i ∈ k;  h : Disjoint s k  ⊢ (E i p q) ((E i r t) f) = (E i r t) ((E i p q) f)
    · exact (disjoint_left.1 h hi hj).elim
    --> hj : i ∈ k;  h : (ip q) r = 0 ∧ (ip t) p = 0  ⊢ (E i p q) ((E i r t) f) = (E i r t) ((E i p q) f)
    · simp [EE, h]
  --> e : ¬i = j
  · exact Ec e ..
lemma H2 {s} {f : NS X N} (a : AS s f) (p q : 𝓢(X,ℝ)) : H s p q (H s p q f) = ip q p • H s p q f := by
  linear_combination (norm := module) (1/2:ℝ) • HR a p q p q
lemma pauli {s} {f : NS X N} (a : AS s f) (n : B f f = 1) (p : 𝓢(X,ℝ)) : B f (H s p p f) ≤ ip p p := by
  have h := B0 (H s p p f - B f (H s p p f) • f)
  --> h : 0 ≤ (B ((H s p p) f - (B f) ((H s p p) f) • f)) ((H s p p) f - (B f) ((H s p p) f) • f)
  simp only [map_sub, map_smul, LinearMap.sub_apply, LinearMap.smul_apply, Ha, H2 a, n, smul_eq_mul] at h
  --> h : 0 ≤ (ip p) p * (B f) ((H s p p) f) - (B f) ((H s p p) f) * (B f) ((H s p p) f) - (B f) ((H s p p) f) * ((B f) ((H s p p) f) - (B f) ((H s p p) f) * 1)
  nlinarith [ip0 p]
lemma spin1 {s} {ψ : NS X N} (a : AS s ψ) (n : B ψ ψ = 1) {c f : 𝓢(X,ℝ)} (cc : ip c c = 1) (ff : ip f f = 1) (cf : ip c f = 0)
    {A C F x y : ℝ} (h0 : 0 ≤ A) (h1 : x ≤ A+C) (h2 : y ≤ A+F) (h3 : 0 ≤ A+C+F) :
    x * B (H s f c ψ) (H s f c ψ) + y * B (H s c f ψ) (H s c f ψ) ≤ A + C * B ψ (H s c c ψ) + F * B ψ (H s f f ψ) := by
  have fc := (ips f c).trans cf
  --> fc : (ip f) c = 0
  have m (g) := Hc s s f f c c g (.inr ⟨fc, cf⟩)
  --> m : ∀ (g : ↥(NS X N)), (H s f f) ((H s c c) g) = (H s c c) ((H s f f) g)
  have e1 := H2 a c c
  --> e1 : (H s c c) ((H s c c) ψ) = (ip c) c • (H s c c) ψ
  have e2 := H2 a f f
  --> e2 : (H s f f) ((H s f f) ψ) = (ip f) f • (H s f f) ψ
  simp only [cc, ff, one_smul] at e1 e2
  --> e1 : (H s c c) ((H s c c) ψ) = (H s c c) ψ;  e2 : (H s f f) ((H s f f) ψ) = (H s f f) ψ
  have e3 : H s c c (H s c c (H s f f ψ)) = H s c c (H s f f ψ) := by simp only [← m, e1]
  have r1 := congrArg (B ψ) (HR a c f f c)
  --> r1 : (B ψ) ((H s c f) ((H s f c) ψ) + (H s c c) ((H s f f) ψ)) = (B ψ) ((ip f) f • (H s c c) ψ + (ip c) f • (H s c f) ψ)
  have r2 := congrArg (B ψ) (HR a f c c f)
  --> r2 : (B ψ) ((H s f c) ((H s c f) ψ) + (H s f f) ((H s c c) ψ)) = (B ψ) ((ip c) c • (H s f f) ψ + (ip f) c • (H s f c) ψ)
  have p0 := B0 (ψ - H s c c ψ - H s f f ψ + H s c c (H s f f ψ))
  --> p0 : 0 ≤ (B (ψ - (H s c c) ψ - (H s f f) ψ + (H s c c) ((H s f f) ψ))) (ψ - (H s c c) ψ - (H s f f) ψ + (H s c c) ((H s f f) ψ))
  have p3 := B0 (H s c c (H s f f ψ))
  --> p3 : 0 ≤ (B ((H s c c) ((H s f f) ψ))) ((H s c c) ((H s f f) ψ))
  have p1 := B0 (H s f c ψ)
  --> p1 : 0 ≤ (B ((H s f c) ψ)) ((H s f c) ψ)
  have p2 := B0 (H s c f ψ)
  --> p2 : 0 ≤ (B ((H s c f) ψ)) ((H s c f) ψ)
  simp only [map_sub, map_add, LinearMap.sub_apply, LinearMap.add_apply, Ha, m, e1, e2, e3, cc, ff, cf, fc, one_smul, zero_smul, add_zero, n] at r1 r2 p0 p1 p2 p3 ⊢
  --> r1 : (B ψ) ((H s c f) ((H s f c) ψ)) + (B ψ) ((H s c c) ((H s f f) ψ)) = (B ψ) ((H s c c) ψ)
  --> r2 : (B ψ) ((H s f c) ((H s c f) ψ)) + (B ψ) ((H s c c) ((H s f f) ψ)) = (B ψ) ((H s f f) ψ)
  --> p1 : 0 ≤ (B ψ) ((H s c f) ((H s f c) ψ));  p2 : 0 ≤ (B ψ) ((H s f c) ((H s c f) ψ))
  --> p3 : 0 ≤ (B ψ) ((H s c c) ((H s f f) ψ))
  --> ⊢ x * (B ψ) ((H s c f) ((H s f c) ψ)) + y * (B ψ) ((H s f c) ((H s c f) ψ)) ≤ …
  linear_combination mul_nonneg h0 p0 + mul_nonneg h3 p3 + mul_le_mul_of_nonneg_right h1 p1 + mul_le_mul_of_nonneg_right h2 p2 + (A+C)*r1 + (A+F)*r2
def gam (ψ : NS X N) : 𝓢(X,ℝ) →ₗ[ℝ] 𝓢(X,ℝ) →ₗ[ℝ] ℝ := by
  have a (u w v) : B ψ (H univ (u+w) v ψ) = B ψ (H univ u v ψ) + B ψ (H univ w v ψ) := by
    rw [← map_add]; congr 1; ext x; /-> x : Fin N → X  ⊢ ↑((H univ (u + w) v) ψ) x = ↑((H univ u v) ψ + (H univ w v) ψ) x -/ simp [Hd, Ed, add_mul, sum_add_distrib]
  have b (c : ℝ) (u v) : B ψ (H univ (c•u) v ψ) = c • B ψ (H univ u v ψ) := by
    rw [← map_smul]; congr 1; ext x; /-> x : Fin N → X  ⊢ ↑((H univ (c • u) v) ψ) x = ↑(c • (H univ u v) ψ) x -/ simp [Hd, Ed, mul_sum, mul_assoc]
  have s (u v) : B ψ (H univ u v ψ) = B ψ (H univ v u ψ) := by rw [Bs, Ha]
  exact LinearMap.mk₂ ℝ (fun u v => B ψ (H univ u v ψ)) a b (fun u v w => by simp only [s u, a]) (fun c u v => by simp only [s u, b])
lemma gd (ψ : NS X N) (u v) : gam ψ u v = B ψ (H univ u v ψ) := rfl
lemma gsy (ψ : NS X N) (u v) : gam ψ u v = gam ψ v u := by rw [gd, gd, Bs, Ha]
lemma g0 (ψ : NS X N) (u) : 0 ≤ gam ψ u u := by
  rw [gd, Hd, map_sum]; refine sum_nonneg fun i _ => ?_
  --> i : Fin N;  x✝ : i ∈ univ  ⊢ 0 ≤ (B ψ) ((E i u u) ψ)
  rw [← (Esl ..).2]; /-> ⊢ 0 ≤ ∫ (x : Fin N → X), (fun x => rho (x i) * ((∫ (y : X), u y * ↑ψ (update x i y)) * ∫ (y : X), u y * ↑ψ (update x i y))) x -/ exact integral_nonneg fun x => mul_nonneg (rho0 _) (mul_self_nonneg _)
def Fer (ψ : NS X N) := B ψ ψ = 1 ∧ ∃ s, AS s ψ ∧ AS sᶜ ψ
lemma Hu (s) (ψ : NS X N) (u v) : H univ u v ψ = H s u v ψ + H sᶜ u v ψ := by simp only [Hd, sum_add_sum_compl]
lemma g2 {ψ : NS X N} (h : Fer ψ) (u) : gam ψ u u ≤ 2 * ip u u := by
  obtain ⟨n,s,a,b⟩ := h
  --> n : (B ψ) ψ = 1;  s : Finset (Fin N);  a : AS s ψ;  b : AS sᶜ ψ
  rw [gd, Hu s, map_add]; /-> ⊢ (B ψ) ((H s u u) ψ) + (B ψ) ((H sᶜ u u) ψ) ≤ 2 * (ip u) u -/ linarith [pauli a n u, pauli b n u]
lemma gcs {ψ : NS X N} (h : Fer ψ) (u v) : gam ψ u v ≤ 2 * √(ip u u * ip v v) := by
  have := discrim_le_zero (a := gam ψ u u) (b := 2*gam ψ u v) (c := gam ψ v v) fun t => by
    --> t : ℝ  ⊢ 0 ≤ ((gam ψ) u) u * (t * t) + 2 * ((gam ψ) u) v * t + ((gam ψ) v) v
    have := g0 ψ (t•u+v); simp [gsy ψ v u] at this; /-> this : 0 ≤ t * (t * ((gam ψ) u) u + ((gam ψ) u) v) + (t * ((gam ψ) u) v + ((gam ψ) v) v) -/ linarith
  --> this : discrim (((gam ψ) u) u) (2 * ((gam ψ) u) v) (((gam ψ) v) v) ≤ 0
  have k := mul_le_mul (g2 h u) (g2 h v) (g0 _ _) (by linarith [ip0 u])
  --> k : ((gam ψ) u) u * ((gam ψ) v) v ≤ 2 * (ip u) u * (2 * (ip v) v)
  have : gam ψ u v/2 ≤ √(ip u u * ip v v) := le_sqrt_of_sq_le (by unfold discrim at this; /-> this : (2 * ((gam ψ) u) v) ^ 2 - 4 * ((gam ψ) u) u * ((gam ψ) v) v ≤ 0  ⊢ (((gam ψ) u) v / 2) ^ 2 ≤ (ip u) u * (ip v) v -/ linarith)
  linarith
def Y (ψ : NS X N) (c f : 𝓢(X,ℝ)) := H univ f c ψ - H univ c f ψ
lemma Yb {ψ : NS X N} (h : Fer ψ) {c f : 𝓢(X,ℝ)} (cc : ip c c = 1) (ff : ip f f = 1) (cf : ip c f = 0)
    {A C F e : ℝ} (e0 : 0 < e) (h0 : 0 ≤ A) (h1 : 1+e ≤ A+C) (h2 : 1+1/e ≤ A+F) (h3 : 0 ≤ A+C+F) :
    B (Y ψ c f) (Y ψ c f) ≤ 2*A + C * gam ψ c c + F * gam ψ f f := by
  obtain ⟨n,s,u,d⟩ := h
  --> n : (B ψ) ψ = 1;  s : Finset (Fin N);  u : AS s ψ;  d : AS sᶜ ψ
  have s1 := spin1 u n cc ff cf h0 h1 h2 h3
  --> s1 : (1 + e) * (B ((H s f c) ψ)) ((H s f c) ψ) + (1 + 1 / e) * (B ((H s c f) ψ)) ((H s c f) ψ) ≤ A + C * (B ψ) ((H s c c) ψ) + F * (B ψ) ((H s f f) ψ)
  have s2 := spin1 d n cc ff cf h0 h1 h2 h3
  --> s2 : (1 + e) * (B ((H sᶜ f c) ψ)) ((H sᶜ f c) ψ) + (1 + 1 / e) * (B ((H sᶜ c f) ψ)) ((H sᶜ c f) ψ) ≤ A + C * (B ψ) ((H sᶜ c c) ψ) + F * (B ψ) ((H sᶜ f f) ψ)
  have z {s} (u : AS s ψ) : B (H s c f ψ) (H s f c ψ) = 0 := by simp [Ha, H2 u, cf]
  have z1 := z u
  --> z1 : (B ((H s c f) ψ)) ((H s f c) ψ) = 0
  have z2 := z d
  --> z2 : (B ((H sᶜ c f) ψ)) ((H sᶜ f c) ψ) = 0
  have k : B (H s f c ψ) (H sᶜ f c ψ) = B (H s c f ψ) (H sᶜ c f ψ) := by
    rw [Ha, Hc _ _ _ _ _ _ _ (.inl disjoint_compl_right), ← Ha, Bs]
  simp only [Y, gd, Hu s]
  --> ⊢ (B ((H s f c) ψ + (H sᶜ f c) ψ - ((H s c f) ψ + (H sᶜ c f) ψ))) ((H s f c) ψ + (H sᶜ f c) ψ - ((H s c f) ψ + (H sᶜ c f) ψ)) ≤ 2 * A + C * (B ψ) ((H s c c) ψ + (H sᶜ c c) ψ) + F * (B ψ) ((H s f f) ψ + (H sᶜ f f) ψ)
  generalize H s f c ψ = a, H s c f ψ = b, H sᶜ f c ψ = p, H sᶜ c f ψ = q at *
  --> a b p q : ↥(NS X N)
  --> s1 : (1 + e) * (B a) a + (1 + 1 / e) * (B b) b ≤ A + C * (B ψ) ((H s c c) ψ) + F * (B ψ) ((H s f f) ψ)
  --> s2 : (1 + e) * (B p) p + (1 + 1 / e) * (B q) q ≤ A + C * (B ψ) ((H sᶜ c c) ψ) + F * (B ψ) ((H sᶜ f f) ψ)
  --> z1 : (B b) a = 0;  z2 : (B q) p = 0;  k : (B a) p = (B b) q
  --> ⊢ (B (a + p - (b + q))) (a + p - (b + q)) ≤ …
  have x := mul_nonneg (sq_nonneg (1+e)) (B0 (e•a+q-(e•p+b)))
  --> x : 0 ≤ (1 + e) ^ 2 * (B (e • a + q - (e • p + b))) (e • a + q - (e • p + b))
  have y := mul_nonneg (sq_nonneg (1-e)) (B0 (e•a+q+(e•p+b)))
  --> y : 0 ≤ (1 - e) ^ 2 * (B (e • a + q + (e • p + b))) (e • a + q + (e • p + b))
  have w := mul_nonneg (show 0 ≤ 1/(2*e*(1+e^2)) by positivity) (add_nonneg x y)
  --> w : 0 ≤ 1 / (2 * e * (1 + e ^ 2)) * ((1 + e) ^ 2 * (B (e • a + q - (e • p + b))) (e • a + q - (e • p + b)) + (1 - e) ^ 2 * (B (e • a + q + (e • p + b))) (e • a + q + (e • p + b)))
  simp only [map_sub, map_add, map_smul, LinearMap.sub_apply, LinearMap.add_apply, LinearMap.smul_apply, smul_eq_mul, Bs a b, Bs p q, z1, z2, Bs p a, Bs q b, Bs q a, Bs p b, k] at w ⊢
  --> ⊢ (B a) a + (B b) q - (0 + (B a) q) + ((B b) q + (B p) p - ((B b) p + 0)) - (0 + (B b) p - ((B b) b + (B b) q) + ((B a) q + 0 - ((B b) q + (B q) q))) ≤ 2 * A + C * ((B ψ) ((H s c c) ψ) + (B ψ) ((H sᶜ c c) ψ)) + F * ((B ψ) ((H s f f) ψ) + (B ψ) ((H sᶜ f f) ψ))
  linear_combination (norm := skip) s1+s2+w
  apply le_of_eq; field_simp; ring
def Mu (i : Fin N) (F : 𝓢(X,ℝ)) (f : NS X N) : NS X N := ⟨fun x => F (x i) * f.1 x, nMu f (by fun_prop) ((sbd F).imp fun _ h _ => h _)⟩
lemma Y0 (ψ : NS X N) (c f) : B ψ (Y ψ c f) = 0 := by simp [Y, ← gd, gsy ψ c f]
lemma YM (ψ : NS X N) (F c f) : B (∑ i, Mu i F ψ) (Y ψ c f) = gam ψ (ml F f) c - gam ψ (ml F c) f := by
  rw [map_sum, LinearMap.sum_apply]
  --> ⊢ ∑ d, (B (Mu d F ψ)) (Y ψ c f) = ((gam ψ) ((ml F) f)) c - ((gam ψ) ((ml F) c)) f
  simp only [Y, gd, Hd, map_sum, ← sum_sub_distrib, map_sub]
  --> ⊢ ∑ x, ∑ x_1, ((B (Mu x F ψ)) ((E x_1 f c) ψ) - (B (Mu x F ψ)) ((E x_1 c f) ψ)) = ∑ x, ((B ψ) ((E x ((ml F) f) c) ψ) - (B ψ) ((E x ((ml F) c) f) ψ))
  refine sum_congr rfl fun i _ => ?_
  --> i : Fin N;  x✝ : i ∈ univ
  --> ⊢ ∑ x, ((B (Mu i F ψ)) ((E x f c) ψ) - (B (Mu i F ψ)) ((E x c f) ψ)) = (B ψ) ((E i ((ml F) f) c) ψ) - (B ψ) ((E i ((ml F) c) f) ψ)
  rw [Fintype.sum_eq_single i]
  --> ⊢ (B (Mu i F ψ)) ((E i f c) ψ) - (B (Mu i F ψ)) ((E i c f) ψ) = …
  · congr 1 <;> (simp only [Bd, Ed, Mu, ml_ap]; congr 1; ext x; ring)
  --> ⊢ ∀ (x : Fin N), x ≠ i → (B (Mu i F ψ)) ((E x f c) ψ) - (B (Mu i F ψ)) ((E x c f) ψ) = 0
  · intro j h
    --> j : Fin N;  h : j ≠ i  ⊢ (B (Mu i F ψ)) ((E j f c) ψ) - (B (Mu i F ψ)) ((E j c f) ψ) = 0
    rw [sub_eq_zero, ← Ea, Bd, Bd]; congr 1; ext x
    --> x : Fin N → X  ⊢ ↑((E j c f) (Mu i F ψ)) x * ↑ψ x = ↑(Mu i F ψ) x * ↑((E j c f) ψ) x
    simp only [Ed, Mu, update_of_ne h.symm, mul_left_comm _ (F _), integral_const_mul]; /-> ⊢ F (x i) * (c (x j) * ∫ (a : X), f a * ↑ψ (update x j a)) * ↑ψ x = F (x i) * ↑ψ x * (c (x j) * ∫ (y : X), f y * ↑ψ (update x j y)) -/ ring
end
end Q
end
noncomputable section
open MeasureTheory Finset Function Real SchwartzMap
set_option maxHeartbeats 400000
namespace Q
section
variable {X : Type} [NormedAddCommGroup X] [NormedSpace ℝ X]
lemma expS {q : X → ℝ} (t : HasTemperateGrowth q) {a b : ℝ} (a0 : 0 < a) (h : ∀ x, q x ≤ b - a*(1+‖x‖)) :
    ∃ u : 𝓢(X,ℝ), ∀ x, u x = exp (q x) := by
  refine ⟨⟨exp ∘ q, contDiff_exp.comp t.1, fun k n => ?_⟩, fun _ => rfl⟩
  --> k n : ℕ  ⊢ ∃ C, ∀ (x : X), ‖x‖ ^ k * ‖iteratedFDeriv ℝ n (rexp ∘ q) x‖ ≤ C
  obtain ⟨m,C,C0,l⟩ := t.norm_iteratedFDeriv_le_uniform n
  --> m : ℕ;  C : ℝ;  C0 : 0 ≤ C;  l : ∀ N ≤ n, ∀ (x : X), ‖iteratedFDeriv ℝ N q x‖ ≤ C * (1 + ‖x‖) ^ m
  refine ⟨n.factorial * (C+1)^n * exp b * (k+m*n).factorial / a^(k+m*n), fun x => ?_⟩
  --> x : X  ⊢ … ≤ ↑n.factorial * (C + 1) ^ n * rexp b * ↑(k + m * n).factorial / a ^ (k + m * n)
  have x1 : 1 ≤ 1+‖x‖ := by simp
  have D : 1 ≤ (C+1)*(1+‖x‖)^m := one_le_mul_of_one_le_of_one_le (by linarith) (one_le_pow₀ x1)
  have e := norm_iteratedFDeriv_comp_le (n:=n) contDiff_exp t.1 (mod_cast le_top) x (C := exp (b-a*(1+‖x‖))) (D := (C+1)*(1+‖x‖)^m)
    (fun i _ => by simpa [norm_iteratedFDeriv_eq_norm_iteratedDeriv, iteratedDeriv_eq_iterate, iter_deriv_exp] using h x)
    (fun i i1 i2 => (l i i2 x).trans (le_trans (by gcongr; linarith) (le_self_pow₀ D (by omega))))
  --> e : ‖iteratedFDeriv ℝ n (rexp ∘ q) x‖ ≤ ↑n.factorial * rexp (b - a * (1 + ‖x‖)) * ((C + 1) * (1 + ‖x‖) ^ m) ^ n
  have p := pow_div_factorial_le_exp (a*(1+‖x‖)) (by positivity) (k+m*n)
  --> p : (a * (1 + ‖x‖)) ^ (k + m * n) / ↑(k + m * n).factorial ≤ rexp (a * (1 + ‖x‖))
  calc _ ≤ (1+‖x‖)^k * (n.factorial * exp (b-a*(1+‖x‖)) * ((C+1)*(1+‖x‖)^m)^n) := by gcongr; /-> ⊢ ‖x‖ ≤ 1 + ‖x‖ -/ linarith
    _ ≤ (1+‖x‖)^k * (n.factorial * (exp b/((a*(1+‖x‖))^(k+m*n)/(k+m*n).factorial)) * ((C+1)*(1+‖x‖)^m)^n) := by rw [exp_sub]; /-> ⊢ (1 + ‖x‖) ^ k * (↑n.factorial * (rexp b / rexp (a * (1 + ‖x‖))) * ((C + 1) * (1 + ‖x‖) ^ m) ^ n) ≤ … -/ gcongr
    _ = _ := by simp only [mul_pow, pow_add, pow_mul]; /-> ⊢ (1 + ‖x‖) ^ k * (↑n.factorial * (rexp b / (a ^ k * (1 + ‖x‖) ^ k * ((a ^ m) ^ n * ((1 + ‖x‖) ^ m) ^ n) / ↑(k + m * n).factorial)) * ((C + 1) ^ n * ((1 + ‖x‖) ^ m) ^ n)) = … / (a ^ k * (a ^ m) ^ n) -/ field_simp
end
def G (a c x : ℝ) := exp (-a*(x-c)^2)
lemma G0 (a c x) : 0 < G a c x := exp_pos _
lemma G1 {a} (h : 0 ≤ a) (c x) : G a c x ≤ 1 := exp_le_one_iff.2 (by nlinarith [sq_nonneg (x-c)])
@[fun_prop] lemma Gc (a c) : Continuous (G a c) := by unfold G; fun_prop
lemma Gs (a c x) : G a c x = G a x c := by unfold G; congr 1; ring
lemma ql {a : ℝ} (h : 0 < a) (c) : ∃ b, ∀ x, -a*(x-c)^2 ≤ b - |x| := ⟨|c|+1/a, fun x => by
  --> ⊢ -a * (x - c) ^ 2 ≤ |c| + 1 / a - |x|
  have : |x-c| - a*(x-c)^2 ≤ 1/a := by rw [le_div_iff₀ h, ← sq_abs]; /-> ⊢ (|x - c| - a * |x - c| ^ 2) * a ≤ 1 -/ nlinarith [sq_nonneg (a*|x-c|-1/2)]
  linarith [abs_sub_abs_le_abs_sub x c]⟩
lemma GS {a} (h : 0 < a) (c) : ∃ u : 𝓢(ℝ,ℝ), ∀ x, u x = G a c x := by
  obtain ⟨b,k⟩ := ql h c
  --> b : ℝ;  k : ∀ (x : ℝ), -a * (x - c) ^ 2 ≤ b - |x|
  exact expS (b := b+1) (by fun_prop) one_pos fun x => by rw [norm_eq_abs]; /-> x : ℝ  ⊢ -a * (x - c) ^ 2 ≤ b + 1 - 1 * (1 + |x|) -/ linarith [k x]
abbrev S := 𝓢(Space,ℝ)
def G3 (a c : Fin 3 → ℝ) (x : Space) := ∏ d, G (a d) (c d) (x d)
lemma G3S {a : Fin 3 → ℝ} (h : ∀ d, 0 < a d) (c) : ∃ u : S, ∀ x, u x = G3 a c x := by
  choose b k using fun d => ql (h d) (c d)
  --> b : Fin 3 → ℝ;  k : ∀ (d : Fin 3) (x : ℝ), -a d * (x - c d) ^ 2 ≤ b d - |x|
  simp only [G3, G, ← exp_sum, Fin.sum_univ_three]
  --> ⊢ ∃ u, ∀ (x : Space), u x = rexp (-a 0 * (x.ofLp 0 - c 0) ^ 2 + -a 1 * (x.ofLp 1 - c 1) ^ 2 + -a 2 * (x.ofLp 2 - c 2) ^ 2)
  have t (d) : HasTemperateGrowth fun x : Space => x d := (EuclideanSpace.proj d : Space →L[ℝ] ℝ).hasTemperateGrowth
  have t (d) : HasTemperateGrowth fun x : Space => -a d*(x d-c d)^2 :=
    (HasTemperateGrowth.const _).mul (((t d).sub (.const _)).pow 2)
  refine expS (b := b 0+b 1+b 2+1) (((t 0).add (t 1)).add (t 2)) one_pos fun x => ?_
  --> x : Space  ⊢ … + -a 2 * (x.ofLp 2 - c 2) ^ 2 ≤ b 0 + b 1 + b 2 + 1 - 1 * (1 + ‖x‖)
  have : ‖x‖ ≤ ∑ d, |x d| := by
    rw [EuclideanSpace.norm_eq, sqrt_le_iff]; /-> ⊢ 0 ≤ ∑ d, |x.ofLp d| ∧ ∑ i, ‖x.ofLp i‖ ^ 2 ≤ (∑ d, |x.ofLp d|) ^ 2 -/ exact ⟨by positivity, sum_sq_le_sq_sum_of_nonneg (by simp)⟩
  rw [Fin.sum_univ_three] at this
  --> this : ‖x‖ ≤ |x.ofLp 0| + |x.ofLp 1| + |x.ofLp 2|
  linarith [k 0 (x 0), k 1 (x 1), k 2 (x 2)]
def gs (a c : Fin 3 → ℝ) : S := if h : ∀ d, 0 < a d then (G3S h c).choose else 0
lemma gsa {a} (h : ∀ d, 0 < a d) (c x) : gs a c x = G3 a c x := by rw [gs, dif_pos h, (G3S h c).choose_spec]
lemma G3i (a) (c x : Space) : G3 (fun _ => a) c x = exp (-a*‖x-c‖^2) := by
  simp only [G3, G, ← exp_sum, EuclideanSpace.norm_sq_eq, mul_sum]; /-> ⊢ rexp (∑ x_1, -a * (x.ofLp x_1 - c.ofLp x_1) ^ 2) = rexp (∑ i, -a * ‖(x - c).ofLp i‖ ^ 2) -/ simp
lemma Gd (a c x) : HasDerivAt (G a c) (-2*a*(x-c)*G a c x) x :=
  (((((hasDerivAt_id' x).sub_const c).fun_pow 2).const_mul (-a)).exp).congr_deriv (by simp [G]; ring)
lemma GI {a} (h : 0 < a) (c) : HI (G a c) √(π/a) := …  -- left out, as it's much like another proof
lemma GnI {a} (h : 0 < a) (c) (n : ℕ) : Integrable fun x => (x-c)^n * G a c x := by
  simpa [G] using (integrable_rpow_mul_exp_neg_mul_sq h (s := n) (by linarith [n.cast_nonneg (α:=ℝ)])).comp_sub_right c
lemma Grec {a} (h : 0 < a) (c) (n : ℕ) {r} (k : HI (fun x => (x-c)^(n-1)*G a c x) r) :
    HI (fun x => (x-c)^(n+1)*G a c x) (n/(2*a)*r) := by
  have l := (k.mul n).sub ((hi (GnI h c (n+1))).mul (2*a))
  --> l : HI (fun x => ↑n * ((x - c) ^ (n - 1) * G a c x) - 2 * a * ((x - c) ^ (n + 1) * G a c x)) (↑n * r - 2 * a * ∫ (x : ℝ), (x - c) ^ (n + 1) * G a c x)
  have := integral_eq_zero_of_hasDerivAt_of_integrable (fun x => ((((hasDerivAt_id' x).sub_const c).fun_pow n).fun_mul (Gd a c x)).congr_deriv (by ring)) l.1 (GnI h c n)
  --> this : ∫ (x : ℝ), ↑n * ((x - c) ^ (n - 1) * G a c x) - 2 * a * ((x - c) ^ (n + 1) * G a c x) = 0
  rw [l.2] at this
  --> this : ↑n * r - 2 * a * ∫ (x : ℝ), (x - c) ^ (n + 1) * G a c x = 0
  refine ⟨GnI h c _, ?_⟩
  --> ⊢ ∫ (x : ℝ), (fun x => (x - c) ^ (n + 1) * G a c x) x = ↑n / (2 * a) * r
  rw [div_mul_eq_mul_div, eq_div_iff (by positivity)]; /-> ⊢ (∫ (x : ℝ), (fun x => (x - c) ^ (n + 1) * G a c x) x) * (2 * a) = ↑n * r -/ linarith
lemma GG {a b : ℝ} (h : 0 < a+b) (c d x) : G a c x * G b d x = G (a*b/(a+b)) c d * G (a+b) ((a*c+b*d)/(a+b)) x := by
  simp only [G, ← exp_add]; congr 1; field_simp; ring
def I2 (a c b d : ℝ) := G (a*b/(a+b)) c d * √(π/(a+b))
lemma I2I {a b : ℝ} (h : 0 < a+b) (c d) : HI (fun x => G a c x * G b d x) (I2 a c b d) := ((GI h _).mul _).cg (GG h c d)
def DG (e a c x : ℝ) := (1-e+e*(4*a*a*(x-c)^2-2*a)) * G a c x
def PM (e a m f b n v : ℝ) := (1-e+e*(4*a*a*(m*m+v)-2*a))*(1-f+f*(4*b*b*(n*n+v)-2*b))+32*e*f*a*a*b*b*v*(v+2*m*n)
lemma PMI {p} (h : 0 < p) (q e a c f b d : ℝ) : HI (fun x => (1-e+e*(4*a*a*(x-c)^2-2*a))*(1-f+f*(4*b*b*(x-d)^2-2*b))*G p q x)
    (PM e a (q-c) f b (q-d) (1/(2*p)) * √(π/p)) := by
  have h0 : HI (fun x => (x-q)^0*G p q x) √(π/p) := by simpa using GI h q
  have h1 := Grec h q 0 h0
  --> h1 : HI (fun x => (x - q) ^ (0 + 1) * G p q x) (↑0 / (2 * p) * √(π / p))
  have h2 := Grec h q 1 h0
  --> h2 : HI (fun x => (x - q) ^ (1 + 1) * G p q x) (↑1 / (2 * p) * √(π / p))
  have h3 := Grec h q 2 h1
  --> h3 : HI (fun x => (x - q) ^ (2 + 1) * G p q x) (↑2 / (2 * p) * (↑0 / (2 * p) * √(π / p)))
  have h4 := Grec h q 3 h2
  --> h4 : HI (fun x => (x - q) ^ (3 + 1) * G p q x) (↑3 / (2 * p) * (↑1 / (2 * p) * √(π / p)))
  let u := 1-e+e*(4*a*a*(q-c)^2-2*a); let v := 8*e*a*a*(q-c); let w := 4*e*a*a
  let U := 1-f+f*(4*b*b*(q-d)^2-2*b); let V := 8*f*b*b*(q-d); let W := 4*f*b*b
  refine (((((h0.mul (u*U)).add (h1.mul (u*V+v*U))).add (h2.mul (u*W+v*V+w*U))).add (h3.mul (v*W+w*V))).add (h4.mul (w*W))).cg (fun x => ?_) ?_ <;>
  (simp only [u,v,w,U,V,W,PM]; push_cast; ring)
lemma HI.lp {f : (Fin 3 → ℝ) → ℝ} {r} (h : HI f r) : HI (fun x : Space => f x) r :=
  ⟨(PiLp.volume_preserving_ofLp (Fin 3)).integrable_comp_of_integrable h.1,
   ((EuclideanSpace.volume_preserving_symm_measurableEquiv_toLp (Fin 3)).integral_comp' f).trans h.2⟩
lemma HI.pi {X} [MeasureSpace X] [SigmaFinite (volume : Measure X)] {N} {f : Fin N → X → ℝ} {r : Fin N → ℝ} (h : ∀ d, HI (f d) (r d)) : HI (fun x : Fin N → X => ∏ d, f d (x d)) (∏ d, r d) :=
  ⟨Integrable.fintype_prod fun d => (h d).1, by rw [integral_fintype_prod_volume_eq_prod]; simp [(h _).2]⟩
lemma HI.p3 {f : Fin 3 → ℝ → ℝ} {r : Fin 3 → ℝ} (h : ∀ d, HI (f d) (r d)) : HI (fun x : Space => ∏ d, f d (x d)) (∏ d, r d) := (HI.pi h).lp
lemma ipg {a b} (h : ∀ d, 0 < a d) (k : ∀ d, 0 < b d) (c e) : ip (gs a c) (gs b e) = ∏ d, I2 (a d) (c d) (b d) (e d) := by
  simp only [ipd, gsa h, gsa k, G3, ← prod_mul_distrib]
  --> ⊢ ∫ (x : Space), ∏ x_1, G (a x_1) (c x_1) (x.ofLp x_1) * G (b x_1) (e x_1) (x.ofLp x_1) = ∏ d, I2 (a d) (c d) (b d) (e d)
  exact (HI.p3 fun d => I2I (add_pos (h d) (k d)) _ _).2
def ee (d : Fin 3) : Space := EuclideanSpace.single d 1
def pd (d : Fin 3) : S →L[ℝ] S := LineDeriv.lineDerivOpCLM ℝ S (ee d)
lemma pda (d u x) : pd d u x = fderiv ℝ u x (ee d) := rfl
lemma ibp (d u v) : ip u (pd d v) = - ip (pd d u) v := integral_mul_lineDerivOp_right_eq_neg_left u v _
lemma pdl (d) (u : S) (x : Fin 3 → ℝ) (t) : HasDerivAt (fun y => u (.toLp 2 (update x d y))) (pd d u (.toLp 2 (update x d t))) t :=
  u.differentiableAt.hasFDerivAt.comp_hasDerivAt t ((PiLp.hasFDerivAt_toLp (𝕜:=ℝ) 2 _).comp_hasDerivAt t (hasDerivAt_update x d t))
lemma pdp {u : S} {f g : Fin 3 → ℝ → ℝ} (e) (h : ∀ x, u x = ∏ d, f d (x d)) (k : ∀ t, HasDerivAt (f e) (g e t) t) (l : ∀ d ≠ e, g d = f d) (x) :
    pd e u x = ∏ d, g d (x d) := by
  have := pdl e u x (x e)
  --> this : HasDerivAt (fun y => u (WithLp.toLp 2 (update x.ofLp e y))) (((pd e) u) (WithLp.toLp 2 (update x.ofLp e (x.ofLp e)))) (x.ofLp e)
  simp only [h, pup, update_eq_self] at this
  --> this : HasDerivAt (fun y => f e y * ∏ j ∈ univ.erase e, f j (x.ofLp j)) (((pd e) u) (WithLp.toLp 2 x.ofLp)) (x.ofLp e)
  rw [← mul_prod_erase _ _ (mem_univ e), prod_congr rfl fun d hd => congrFun (l d (ne_of_mem_erase hd)) _]
  --> ⊢ ((pd e) u) x = g e (x.ofLp e) * ∏ d ∈ univ.erase e, f d (x.ofLp d)
  exact this.unique ((k _).mul_const _)
def KE (u : S) := ∑ d, ip (pd d u) (pd d u)
lemma KEI (u : S) : HI (fun x => ∑ d, pd d u x * pd d u x) (KE u) := HI.sum _ fun _ _ => ipI _ _

lemma po1 {a} (a0 : 0 < a) (c) {u v : ℝ → ℝ} (h : ∀ x, HasDerivAt u (v x) x) (cv : Continuous v) (bu : ∃ C, ∀ x, |u x| ≤ C) (bv : ∃ C, ∀ x, |v x| ≤ C) :
    ∫ x, G a c x * u x * u x ≤ (∫ x, G a c x * u x)^2 / √(π/a) + (∫ x, G a c x * v x * v x)/(2*a) := by
  have cu : Continuous u := continuous_iff_continuousAt.2 fun x => (h x).continuousAt
  have i1 := ib (GI a0 c).1 cu.measurable bu
  --> i1 : Integrable (fun x => G a c x * u x) volume
  have i2 := ib i1 cu.measurable bu
  --> i2 : Integrable (fun x => G a c x * u x * u x) volume
  have i3 := ib (ib (GI a0 c).1 cv.measurable bv) cv.measurable bv
  --> i3 : Integrable (fun x => G a c x * v x * v x) volume
  let I (x) := ∫ t in c..x, v t*v t
  have dI (x) : HasDerivAt I (v x*v x) x := ((cv.mul cv).integral_hasStrictDerivAt c x).hasDerivAt
  have cI : Continuous I := continuous_iff_continuousAt.2 fun x => (dI x).continuousAt
  obtain ⟨C,b⟩ := bv
  --> C : ℝ;  b : ∀ (x : ℝ), |v x| ≤ C
  have bI (x) : ‖I x‖ ≤ C*C * |x-c| := intervalIntegral.norm_integral_le_of_norm_le_const fun t _ => by
    --> x t : ℝ;  x✝ : t ∈ Set.uIoc c x  ⊢ ‖v t * v t‖ ≤ C * C
    rw [norm_mul]; /-> ⊢ ‖v t‖ * ‖v t‖ ≤ C * C -/ exact mul_self_le_mul_self (norm_nonneg _) (b t)
  have iI (n : ℕ) : Integrable fun x => (x-c)^n*G a c x*I x := by
    refine ((GnI a0 c (n+1)).norm.const_mul (C*C)).mono' (by fun_prop) (.of_forall fun x => ?_)
    --> x : ℝ  ⊢ ‖(x - c) ^ n * G a c x * I x‖ ≤ C * C * ‖(x - c) ^ (n + 1) * G a c x‖
    rw [norm_mul]; grw [bI x]; simp only [norm_mul, norm_pow, norm_eq_abs]; apply le_of_eq; /-> ⊢ |x - c| ^ n * |G a c x| * (C * C * |x - c|) = C * C * (|x - c| ^ (n + 1) * |G a c x|) -/ ring
  have l := (hi i3).sub ((hi (iI 1)).mul (2*a))
  --> l : HI (fun x => G a c x * v x * v x - 2 * a * ((x - c) ^ 1 * G a c x * I x)) ((∫ (x : ℝ), G a c x * v x * v x) - 2 * a * ∫ (x : ℝ), (x - c) ^ 1 * G a c x * I x)
  have z := integral_eq_zero_of_hasDerivAt_of_integrable (fun x => ((Gd a c x).fun_mul (dI x)).congr_deriv (by ring)) l.1 (by simpa using iI 0)
  --> z : ∫ (x : ℝ), G a c x * v x * v x - 2 * a * ((x - c) ^ 1 * G a c x * I x) = 0
  rw [l.2] at z
  --> z : (∫ (x : ℝ), G a c x * v x * v x) - 2 * a * ∫ (x : ℝ), (x - c) ^ 1 * G a c x * I x = 0
  have cs (x) : (u x-u c)^2 ≤ (x-c)*I x := by
    by_cases e : x = c
    --> e : x = c
    · simp [e]
    --> e : ¬x = c
    obtain ⟨m,hm⟩ : ∃ m, u x = u c + m*(x-c) := ⟨(u x-u c)/(x-c), by field_simp [sub_ne_zero.2 e]; /-> ⊢ u x = u c + (u x - u c) -/ ring⟩
    have mo : Monotone fun x => I x - 2*m*u x+m*m*x := monotone_of_hasDerivAt_nonneg
      (fun x => ((dI x).sub ((h x).const_mul _)).add ((hasDerivAt_id' x).const_mul _)) fun x => by simp; /-> e : ¬x✝ = c;  hm : u x✝ = u c + m * (x✝ - c)  ⊢ 0 ≤ v x * v x - 2 * m * v x + m * m -/ nlinarith [sq_nonneg (v x-m)]
    have I0 : I c = 0 := by simp [I]
    rcases le_total x c with k | k <;> (have := mo k; simp only [I0, hm] at this ⊢; nlinarith)
  have k := (((hi i2).sub ((hi i1).mul (2*u c))).add ((GI a0 c).mul (u c^2))).le (hi (iI 1)) fun x => by nlinarith [cs x, G0 a c x]
  --> k : ((∫ (x : ℝ), G a c x * u x * u x) - 2 * u c * ∫ (x : ℝ), G a c x * u x) + u c ^ 2 * √(π / a) ≤ ∫ (x : ℝ), (x - c) ^ 1 * G a c x * I x
  rw [sub_eq_zero.1 z, mul_div_cancel_left₀ _ (by positivity)]
  --> ⊢ ∫ (x : ℝ), G a c x * u x * u x ≤ … + ∫ (x : ℝ), (x - c) ^ 1 * G a c x * I x
  generalize (∫ x, G a c x*u x) = m at *
  --> m : ℝ
  --> k : (∫ (x : ℝ), G a c x * u x * u x) - 2 * u c * m + u c ^ 2 * √(π / a) ≤ ∫ (x : ℝ), (x - c) ^ 1 * G a c x * I x
  --> ⊢ ∫ (x : ℝ), G a c x * u x * u x ≤ m ^ 2 / √(π / a) + ∫ (x : ℝ), (x - c) ^ 1 * G a c x * I x
  have : 2*u c*m - u c^2*√(π/a) ≤ m^2/√(π/a) := by rw [le_div_iff₀ (by positivity)]; /-> ⊢ (2 * u c * m - u c ^ 2 * √(π / a)) * √(π / a) ≤ m ^ 2 -/ linarith [sq_nonneg (m-u c*√(π/a))]
  linarith
lemma ip1 (u v : S) : ip u v = ∫ x : Fin 3 → ℝ, u (.toLp 2 x) * v (.toLp 2 x) :=
  (EuclideanSpace.volume_preserving_symm_measurableEquiv_toLp (Fin 3)).integral_comp' fun x => u (.toLp 2 x) * v (.toLp 2 x)
lemma po3 {a} (a0 : ∀ d, 0 < a d) (c) (u : S) : ip (ml (gs a c) u) u ≤
    ip (gs a c) u^2 / (∏ d, √(π/a d)) + ∑ d, ip (ml (gs a c) (pd d u)) (pd d u)/(2*a d) := by
  have s0 (d) : 0 < √(π/a d) := by have := a0 d; /-> this : 0 < a d -/ positivity
  have this (d) : ∃ g : 𝓢(ℝ,ℝ), ∀ x, g x*g x = G (a d) (c d) x/√(π/a d) := by
    obtain ⟨g,h⟩ := GS (half_pos (a0 d)) (c d)
    --> g : 𝓢(ℝ, ℝ);  h : ∀ (x : ℝ), g x = G (a d / 2) (c d) x
    refine ⟨(√√(π/a d))⁻¹•g, fun x => ?_⟩
    --> x : ℝ  ⊢ ((√√(π / a d))⁻¹ • g) x * ((√√(π / a d))⁻¹ • g) x = G (a d) (c d) x / √(π / a d)
    simp only [SchwartzMap.smul_apply, smul_eq_mul, h]
    --> ⊢ (√√(π / a d))⁻¹ * G (a d / 2) (c d) x * ((√√(π / a d))⁻¹ * G (a d / 2) (c d) x) = G (a d) (c d) x / √(π / a d)
    rw [mul_mul_mul_comm, ← mul_inv, mul_self_sqrt (s0 d).le, inv_mul_eq_div]; simp only [G, ← exp_add]; congr 2; /-> ⊢ -(a d / 2) * (x - c d) ^ 2 + -(a d / 2) * (x - c d) ^ 2 = -a d * (x - c d) ^ 2 -/ ring
  choose g gg using this
  --> g : Fin 3 → 𝓢(ℝ, ℝ);  gg : ∀ (d : Fin 3) (x : ℝ), (g d) x * (g d) x = G (a d) (c d) x / √(π / a d)
  have g1 (d) : ip (g d) (g d) = 1 := by simp only [ipd, gg, integral_div, (GI (a0 d) _).2, div_self (s0 d).ne']
  let O : NS ℝ 3 := ⟨_, nP g⟩
  let U (v : S) : NS ℝ 3 := ⟨fun x => v (.toLp 2 x) * O.1 x, nMu O (by fun_prop) ((sbd v).imp fun _ h _ => h _)⟩
  set Z := ∏ d, √(π/a d)
  --> ⊢ (ip ((ml (gs a c)) u)) u ≤ (ip (gs a c)) u ^ 2 / Z + …
  have Z0 : 0 < Z := prod_pos fun d _ => s0 d
  have OO (x) : O.1 x*O.1 x = gs a c (.toLp 2 x)/Z := by simp only [O, ← prod_mul_distrib, gg, prod_div_distrib, gsa a0, G3, Z]
  have UU (v) : B (U v) (U v) = ip (ml (gs a c) v) v/Z := by
    rw [Bd, ip1, ← integral_div]; congr 1; ext x; simp only [U, ml_ap]; rw [mul_mul_mul_comm, OO]; /-> x : Fin 3 → ℝ  ⊢ v (WithLp.toLp 2 x) * v (WithLp.toLp 2 x) * ((gs a c) (WithLp.toLp 2 x) / Z) = (gs a c) (WithLp.toLp 2 x) * v (WithLp.toLp 2 x) * v (WithLp.toLp 2 x) / Z -/ ring
  have OU : B O (U u) = ip (gs a c) u/Z := by
    rw [Bd, ip1, ← integral_div]; congr 1; ext x; simp only [U]; rw [mul_left_comm, OO]; /-> x : Fin 3 → ℝ  ⊢ u (WithLp.toLp 2 x) * ((gs a c) (WithLp.toLp 2 x) / Z) = (gs a c) (WithLp.toLp 2 x) * u (WithLp.toLp 2 x) / Z -/ ring
  let P (d) := E d (g d) (g d)
  have k (d) : B (U u) (U u) ≤ B (U u) (P d (U u)) + (2*a d)⁻¹ * B (U (pd d u)) (U (pd d u)) := by
    refine ((BI _ _).sl d).le ((Esl ..).add (((BI _ _).sl d).mul _)) fun x => ?_
    --> x : Fin 3 → ℝ
    --> ⊢ rho (x d) * ∫ (y : ℝ), ↑(U u) (update x d y) * ↑(U u) (update x d y) ≤ rho (x d) * ((∫ (y : ℝ), (g d) y * ↑(U u) (update x d y)) * ∫ (y : ℝ), (g d) y * ↑(U u) (update x d y)) + (2 * a d)⁻¹ * (rho (x d) * ∫ (y : ℝ), ↑(U ((pd d) u)) (update x d y) * ↑(U ((pd d) u)) (update x d y))
    have p := po1 (a0 d) (c d) (pdl d u x) (by fun_prop) ((sbd u).imp fun _ h _ => h _) ((sbd (pd d u)).imp fun _ h _ => h _)
    --> p : ∫ (x_1 : ℝ), G (a d) (c d) x_1 * u (WithLp.toLp 2 (update x d x_1)) * u (WithLp.toLp 2 (update x d x_1)) ≤ (∫ (x_1 : ℝ), G (a d) (c d) x_1 * u (WithLp.toLp 2 (update x d x_1))) ^ 2 / √(π / a d) + (∫ (x_1 : ℝ), G (a d) (c d) x_1 * ((pd d) u) (WithLp.toLp 2 (update x d x_1)) * ((pd d) u) (WithLp.toLp 2 (update x d x_1))) / (2 * a d)
    simp only [U, O, pup fun d => g d]
    generalize ∏ j ∈ univ.erase d, g j (x j) = R
    --> R : ℝ  ⊢ (long)
    have e1 (v y) : v*(g d y*R)*(v*(g d y*R)) = R^2/√(π/a d)*(G (a d) (c d) y*v*v) := by linear_combination v*v*R*R*gg d y
    have e2 (v y) : g d y*(v*(g d y*R)) = R/√(π/a d)*(G (a d) (c d) y*v) := by linear_combination v*R*gg d y
    simp only [e1, e2, integral_const_mul]
    have := rho0 (x d)
    --> this : 0 ≤ rho (x d)  ⊢ (long)
    linear_combination rho (x d)*(R^2/√(π/a d))*p
  have Pa (d f h) : B (P d f) h = B f (P d h) := Ea ..
  have PP (d f) : P d (P d f) = P d f := by simp [P, EE, g1]
  have c1 (f) : P 1 (P 0 f) = P 0 (P 1 f) := Ec (by decide) ..
  have c2 (f) : P 2 (P 0 f) = P 0 (P 2 f) := Ec (by decide) ..
  have c3 (f) : P 2 (P 1 f) = P 1 (P 2 f) := Ec (by decide) ..
  have PO (d) : P d O = O := by
    ext x; simp only [P, Ed, O, pup fun d => g d, ← mul_assoc, integral_mul_const, ← ipd, g1, mul_one]
    --> x : Fin 3 → ℝ  ⊢ (g d) (x d) * ∏ j ∈ univ.erase d, (g j) (x j) = ∏ j, (g j) (x j)
    exact mul_prod_erase _ (fun d => g d (x d)) (mem_univ d)
  have O1 : B O O = 1 := by
    simpa [g1, prod_mul_distrib, Bd, O] using (HI.pi fun d => ipI (g d) (g d)).2
  have r1 (f) : P 0 (P 1 (P 2 f)) = (∫ x, ∫ y, ∫ z, g 0 x*g 1 y*g 2 z*f.1 ![x,y,z]) • O := by
    ext x
    --> x : Fin 3 → ℝ  ⊢ ↑((P 0) ((P 1) ((P 2) f))) x = ↑(… • O) x
    have this (p q r) : update (update (update x 0 p) 1 q) 2 r = ![p,q,r] := by ext i; /-> i : Fin 3  ⊢ update (update (update x 0 p) 1 q) 2 r i = ![p, q, r] i -/ fin_cases i <;> simp
    simp [P, Ed, this, O, Fin.prod_univ_three]
    --> ⊢ (g 0) (x 0) * ∫ (y : ℝ), (g 0) y * ((g 1) (x 1) * ∫ (y_1 : ℝ), (g 1) y_1 * ((g 2) (x 2) * ∫ (y_2 : ℝ), (g 2) y_2 * ↑f ![y, y_1, y_2])) = … * ((g 0) (x 0) * (g 1) (x 1) * (g 2) (x 2))
    simp only [← integral_const_mul, ← integral_mul_const]
    --> ⊢ ∫ (a : ℝ) (a_1 : ℝ) (a_2 : ℝ), (g 0) (x 0) * ((g 0) a * ((g 1) (x 1) * ((g 1) a_1 * ((g 2) (x 2) * ((g 2) a_2 * ↑f ![a, a_1, a_2]))))) = ∫ (a : ℝ) (a_1 : ℝ) (a_2 : ℝ), (g 0) a * (g 1) a_1 * (g 2) a_2 * ↑f ![a, a_1, a_2] * …
    congr 1; ext; congr 1; ext; congr 1; ext; /-> ⊢ (g 0) (x 0) * ((g 0) x✝² * ((g 1) (x 1) * ((g 1) x✝¹ * ((g 2) (x 2) * ((g 2) x✝ * ↑f ![x✝², x✝¹, x✝]))))) = (g 0) x✝² * (g 1) x✝¹ * (g 2) x✝ * ↑f ![x✝², x✝¹, x✝] * … -/ ring
  obtain ⟨m,r⟩ : ∃ m : ℝ, P 0 (P 1 (P 2 (U u))) = m • O := ⟨_, r1 _⟩
  have hm := congrArg (B O) r
  --> hm : (B O) ((P 0) ((P 1) ((P 2) (U u)))) = (B O) (m • O)
  simp only [← Pa, PO, map_smul, O1, smul_eq_mul, mul_one] at hm
  --> hm : (B O) (U u) = m
  have q1 := B0 (U u - P 1 (U u) - P 0 (U u - P 1 (U u)))
  --> q1 : 0 ≤ (B (U u - (P 1) (U u) - (P 0) (U u - (P 1) (U u)))) (U u - (P 1) (U u) - (P 0) (U u - (P 1) (U u)))
  have q2 := B0 (U u - P 2 (U u) - P 0 (P 1 (U u - P 2 (U u))))
  --> q2 : 0 ≤ (B (U u - (P 2) (U u) - (P 0) ((P 1) (U u - (P 2) (U u))))) (U u - (P 2) (U u) - (P 0) ((P 1) (U u - (P 2) (U u))))
  have k0 := k 0; have k1 := k 1; have k2 := k 2
  --> k0 : (B (U u)) (U u) ≤ (B (U u)) ((P 0) (U u)) + (2 * a 0)⁻¹ * (B (U ((pd 0) u))) (U ((pd 0) u))
  --> k1 : (B (U u)) (U u) ≤ (B (U u)) ((P 1) (U u)) + (2 * a 1)⁻¹ * (B (U ((pd 1) u))) (U ((pd 1) u))
  --> k2 : (B (U u)) (U u) ≤ (B (U u)) ((P 2) (U u)) + (2 * a 2)⁻¹ * (B (U ((pd 2) u))) (U ((pd 2) u))
  simp only [map_sub, LinearMap.sub_apply, Pa, c1, c2, c3, PP] at q1 q2
  simp only [r, map_smul, Bs (U u) O, ← hm, OU, UU, smul_eq_mul] at q1 q2 k0 k1 k2
  --> k0 : (ip ((ml (gs a c)) u)) u / Z ≤ (B (U u)) ((P 0) (U u)) + (2 * a 0)⁻¹ * ((ip ((ml (gs a c)) ((pd 0) u))) ((pd 0) u) / Z)
  --> k1 : (ip ((ml (gs a c)) u)) u / Z ≤ (B (U u)) ((P 1) (U u)) + (2 * a 1)⁻¹ * ((ip ((ml (gs a c)) ((pd 1) u))) ((pd 1) u) / Z)
  --> k2 : (ip ((ml (gs a c)) u)) u / Z ≤ (B (U u)) ((P 2) (U u)) + (2 * a 2)⁻¹ * ((ip ((ml (gs a c)) ((pd 2) u))) ((pd 2) u) / Z)
  rw [Fin.sum_univ_three, ← div_le_div_iff_of_pos_right Z0]
  --> ⊢ (ip ((ml (gs a c)) u)) u / Z ≤ ((ip (gs a c)) u ^ 2 / Z + ((ip ((ml (gs a c)) ((pd 0) u))) ((pd 0) u) / (2 * a 0) + (ip ((ml (gs a c)) ((pd 1) u))) ((pd 1) u) / (2 * a 1) + (ip ((ml (gs a c)) ((pd 2) u))) ((pd 2) u) / (2 * a 2))) / Z
  linear_combination q1+q2+k0+k1+k2
end Q
end
noncomputable section
open MeasureTheory Finset Function Real SchwartzMap
set_option maxHeartbeats 400000
namespace Q
open Filter Topology
abbrev Cf := Fin 22 → Space
instance : (volume : Measure Cf).IsAddHaarMeasure := Measure.pi.isAddHaarMeasure _
def ev (i : Fin 22) (k : Fin 3) : Cf := Pi.single i (EuclideanSpace.single k 1)
def D (i k) (f : Cf → ℝ) (x) := fderiv ℝ f x (ev i k)
abbrev Sm (f : Cf → ℝ) := ContDiff ℝ (⊤:ℕ∞) f
lemma Dc {f} (h : Sm f) (i k) : Continuous (D i k f) := (h.continuous_fderiv (by simp)).clm_apply continuous_const
lemma Dl {f} (h : Sm f) (i k x) : HasDerivAt (fun t : ℝ => f (x+t•ev i k)) (D i k f x) 0 :=
  (h.differentiable (by simp) x).hasFDerivAt.hasLineDerivAt _
def Ti (i) (f : Cf → ℝ) := ∫ x, ∑ k, D i k f x^2
section
variable {f : Cf → ℝ} (s : Sm f) (c : HasCompactSupport f)
include s c
lemma cI {g : Cf → ℝ} (h : Continuous g) : Integrable fun x => g x*f x^2 :=
  (h.mul (s.continuous.pow 2)).integrable_of_hasCompactSupport (c.mono (by intro x; /-> x : Cf  ⊢ x ∈ support (g * f ^ 2) → x ∈ support f -/ simp))
lemma TI (i) : HI (fun x => ∑ k, D i k f x^2) (Ti i f) := hi (integrable_finset_sum _ fun k _ =>
  ((Dc s i k).pow 2).integrable_of_hasCompactSupport ((c.fderiv_apply ℝ (ev i k)).mono (by intro x; /-> x : Cf  ⊢ x ∈ support (D i k f ^ 2) → x ∈ support fun x => (fderiv ℝ f x) (ev i k) -/ simp [D])))
lemma DI (i k) : HI (D i k f) 0 := by
  have h : Integrable (D i k f) := (Dc s i k).integrable_of_hasCompactSupport (c.fderiv_apply ℝ _)
  refine ⟨h, ?_⟩
  --> ⊢ ∫ (x : Cf), D i k f x = 0
  simpa [D] using integral_mul_fderiv_eq_neg_fderiv_mul_of_integrable (μ := volume) (f := fun _ => (1:ℝ)) (g := f) (v := ev i k) (by simp) (h.const_mul 1)
    ((s.continuous.integrable_of_hasCompactSupport c).const_mul 1) (fun _ _ => by fun_prop) (fun x _ => s.differentiable (by simp) x)
def Rel (i) (p : Cf → Space) := ContDiff ℝ (⊤:ℕ∞) p ∧ ∀ x (t : ℝ) k, p (x+t•ev i k) = p x + t•EuclideanSpace.single k 1
lemma hardy0 {i p} (h : Rel i p) {e : ℝ} (e0 : 0 < e) : ∃ r ≤ 4*Ti i f, HI (fun x => (‖p x‖^2+e)⁻¹*f x^2) r := by
  have q : Sm fun x => (‖p x‖^2+e)⁻¹ := ((h.1.norm_sq ℝ).add contDiff_const).inv fun x => by positivity
  have I := hi (cI s c q.continuous)
  --> I : HI (fun x => (‖p x‖ ^ 2 + e)⁻¹ * f x ^ 2) (∫ (x : Cf), (‖p x‖ ^ 2 + e)⁻¹ * f x ^ 2)
  refine ⟨_, ?_, I⟩
  --> ⊢ ∫ (x : Cf), (‖p x‖ ^ 2 + e)⁻¹ * f x ^ 2 ≤ 4 * Ti i f
  let g (k x) := p x k*(‖p x‖^2+e)⁻¹*f x^2
  have gs (k) : Sm (g k) := ((contDiff_euclidean.1 h.1 k).mul q).mul (s.pow 2)
  have gd (k x) : D i k (g k) x = ((‖p x‖^2+e)⁻¹ - 2*(p x k*(‖p x‖^2+e)⁻¹)^2)*f x^2+2*p x k*(‖p x‖^2+e)⁻¹*f x*D i k f x := by
    refine (Dl (gs k) i k x).unique ?_
    --> ⊢ HasDerivAt (fun t => g k (x + t • ev i k)) (… + …) 0
    have t := hasDerivAt_id' (0:ℝ)
    --> t : HasDerivAt (fun x => x) 1 0
    have := ((t.const_add (p x k)).fun_mul ((((t.smul_const (EuclideanSpace.single k (1:ℝ))).const_add (p x)).norm_sq.add_const e).fun_inv (by positivity))).fun_mul ((Dl s i k x).fun_pow 2)
    refine (this.congr_deriv ?_).congr_of_eventuallyEq (.of_forall fun t => by simp [g, h.2])
    --> ⊢ (1 * (‖p x + 0 • EuclideanSpace.single k 1‖ ^ 2 + e)⁻¹ + ((p x).ofLp k + 0) * (-(2 * inner ℝ (p x + 0 • EuclideanSpace.single k 1) (1 • EuclideanSpace.single k 1)) / (‖p x + 0 • EuclideanSpace.single k 1‖ ^ 2 + e) ^ 2)) * f (x + 0 • ev i k) ^ 2 + ((p x).ofLp k + 0) * (‖p x + 0 • EuclideanSpace.single k 1‖ ^ 2 + e)⁻¹ * (↑2 * f (x + 0 • ev i k) ^ (2 - 1) * D i k f x) = … + …
    simp [EuclideanSpace.inner_single_right]; field_simp; /-> ⊢ f x * ((‖p x‖ ^ 2 + e + -((p x).ofLp k ^ 2 * 2)) * f x + (‖p x‖ ^ 2 + e) * (p x).ofLp k * 2 * D i k f x) = f x * (f x * (‖p x‖ ^ 2 + e - (p x).ofLp k ^ 2 * 2) + (‖p x‖ ^ 2 + e) * (p x).ofLp k * 2 * D i k f x) -/ ring
  have := I.le (((TI s c i).mul 4).add ((HI.sum univ fun k _ => DI (gs k) (c.mono (by intro x; simp [g])) i k).mul 2)) fun x => by
    --> x : Cf  ⊢ (‖p x‖ ^ 2 + e)⁻¹ * f x ^ 2 ≤ 4 * ∑ k, D i k f x ^ 2 + 2 * ∑ i_1, D i i_1 (g i_1) x
    simp only [gd]
    --> ⊢ (‖p x‖ ^ 2 + e)⁻¹ * f x ^ 2 ≤ 4 * ∑ k, D i k f x ^ 2 + 2 * ∑ x_1, (((‖p x‖ ^ 2 + e)⁻¹ - 2 * ((p x).ofLp x_1 * (‖p x‖ ^ 2 + e)⁻¹) ^ 2) * f x ^ 2 + 2 * (p x).ofLp x_1 * (‖p x‖ ^ 2 + e)⁻¹ * f x * D i x_1 f x)
    have r0 : 0 < (‖p x‖^2+e)⁻¹ := by positivity
    have r1 : (‖p x‖^2+e)⁻¹*‖p x‖^2 ≤ 1 := by rw [inv_mul_le_iff₀ (by positivity)]; /-> ⊢ ‖p x‖ ^ 2 ≤ (‖p x‖ ^ 2 + e) * 1 -/ linarith
    generalize (‖p x‖^2+e)⁻¹ = r at *
    --> r : ℝ;  r0 : 0 < r;  r1 : r * ‖p x‖ ^ 2 ≤ 1
    --> ⊢ r * f x ^ 2 ≤ 4 * ∑ k, D i k f x ^ 2 + 2 * ∑ x_1, ((r - 2 * ((p x).ofLp x_1 * r) ^ 2) * f x ^ 2 + 2 * (p x).ofLp x_1 * r * f x * D i x_1 f x)
    have z : 0 ≤ ∑ k, (2*D i k f x+p x k*r*f x)^2 := by positivity
    simp only [EuclideanSpace.norm_sq_eq, norm_eq_abs, sq_abs, Fin.sum_univ_three] at r1 z ⊢
    --> r1 : r * ((p x).ofLp 0 ^ 2 + (p x).ofLp 1 ^ 2 + (p x).ofLp 2 ^ 2) ≤ 1
    --> z : 0 ≤ (2 * D i 0 f x + (p x).ofLp 0 * r * f x) ^ 2 + (2 * D i 1 f x + (p x).ofLp 1 * r * f x) ^ 2 + (2 * D i 2 f x + (p x).ofLp 2 * r * f x) ^ 2
    --> ⊢ r * f x ^ 2 ≤ 4 * (D i 0 f x ^ 2 + D i 1 f x ^ 2 + D i 2 f x ^ 2) + 2 * ((r - 2 * ((p x).ofLp 0 * r) ^ 2) * f x ^ 2 + 2 * (p x).ofLp 0 * r * f x * D i 0 f x + ((r - 2 * ((p x).ofLp 1 * r) ^ 2) * f x ^ 2 + 2 * (p x).ofLp 1 * r * f x * D i 1 f x) + ((r - 2 * ((p x).ofLp 2 * r) ^ 2) * f x ^ 2 + 2 * (p x).ofLp 2 * r * f x * D i 2 f x))
    linear_combination z+5*r*f x^2*r1
  --> this : ∫ (x : Cf), (‖p x‖ ^ 2 + e)⁻¹ * f x ^ 2 ≤ 4 * Ti i f + 2 * ∑ i, 0
  simpa using this
omit s c in
lemma rne {i p} (h : Rel i p) (l : ∃ (L : Cf →ₗ[ℝ] Space) (y : Cf), ∀ x, p x = L (x-y)) : ∀ᵐ x, p x ≠ 0 := by
  obtain ⟨L,y,l⟩ := l
  --> L : Cf →ₗ[ℝ] Space;  y : Cf;  l : ∀ (x : Cf), p x = L (x - y)
  have := Measure.addHaar_submodule volume L.ker fun e => by
    --> e : L.ker = ⊤  ⊢ False
    have := congrArg (· 0) (h.2 0 1 0); /-> this : (p (0 + 1 • ev i 0)).ofLp 0 = (p 0 + 1 • EuclideanSpace.single 0 1).ofLp 0 -/ simp [l, LinearMap.ker_eq_top.1 e] at this
  --> this : volume ↑L.ker = 0
  have k : ∀ᵐ x, L x ≠ 0 := measure_eq_zero_iff_ae_notMem.1 this
  simpa only [l] using (measurePreserving_sub_right volume y).quasiMeasurePreserving.ae k
lemma hardy {i p} (h : Rel i p) (n : ∀ᵐ x, p x ≠ 0) : ∃ r ≤ 4*Ti i f, HI (fun x => (‖p x‖^2)⁻¹*f x^2) r := by
  choose r b I using fun n : ℕ => hardy0 s c h (e := 1/(n+1)) (by positivity)
  --> r : ℕ → ℝ;  b : ∀ (n : ℕ), r n ≤ 4 * Ti i f
  --> I : ∀ (n : ℕ), HI (fun x => (‖p x‖ ^ 2 + 1 / (↑n + 1))⁻¹ * f x ^ 2) (r n)
  have t : ∀ᵐ x, Tendsto (fun n : ℕ => (‖p x‖^2+1/(n+1))⁻¹*f x^2) atTop (𝓝 ((‖p x‖^2)⁻¹*f x^2)) := n.mono fun x hx => by
    --> x : Cf;  hx : p x ≠ 0
    --> ⊢ Tendsto (fun n => (‖p x‖ ^ 2 + 1 / (↑n + 1))⁻¹ * f x ^ 2) atTop (𝓝 ((‖p x‖ ^ 2)⁻¹ * f x ^ 2))
    simpa using (((tendsto_one_div_add_atTop_nhds_zero_nat (𝕜:=ℝ)).const_add (‖p x‖^2)).inv₀ (by simpa)).mul_const (f x^2)
  have m (x) : Monotone fun n : ℕ => (‖p x‖^2+1/(n+1))⁻¹*f x^2 := fun a b h => by dsimp only; /-> x : Cf;  a b : ℕ;  h : a ≤ b  ⊢ (‖p x‖ ^ 2 + 1 / (↑a + 1))⁻¹ * f x ^ 2 ≤ (‖p x‖ ^ 2 + 1 / (↑b + 1))⁻¹ * f x ^ 2 -/ gcongr
  have J : Integrable fun x => (‖p x‖^2)⁻¹*f x^2 := by
    refine ⟨aestronglyMeasurable_of_tendsto_ae _ (fun n => (I n).1.1) t, ?_⟩
    --> ⊢ HasFiniteIntegral (fun x => (‖p x‖ ^ 2)⁻¹ * f x ^ 2) volume
    rw [hasFiniteIntegral_iff_enorm, lintegral_congr_ae (t.mono fun x h => h.enorm.liminf_eq.symm)]
    --> ⊢ ∫⁻ (a : Cf), liminf (fun x => ‖(‖p a‖ ^ 2 + 1 / (↑x + 1))⁻¹ * f a ^ 2‖ₑ) atTop < ⊤
    refine ((lintegral_liminf_le' fun n => (I n).1.1.enorm).trans (liminf_le_of_frequently_le' (.of_forall fun n => ?_))).trans_lt (ENNReal.ofReal_lt_top (r := 4*Ti i f))
    --> n : ℕ  ⊢ ∫⁻ (a : Cf), ‖(‖p a‖ ^ 2 + 1 / (↑n + 1))⁻¹ * f a ^ 2‖ₑ ≤ ENNReal.ofReal (4 * Ti i f)
    rw [← ofReal_integral_norm_eq_lintegral_enorm (I n).1]
    --> ⊢ ENNReal.ofReal (∫ (x : Cf), ‖(‖p x‖ ^ 2 + 1 / (↑n + 1))⁻¹ * f x ^ 2‖) ≤ ENNReal.ofReal (4 * Ti i f)
    exact ENNReal.ofReal_le_ofReal (((hi (I n).1.norm).le (I n) fun x => (norm_of_nonneg (by positivity)).le).trans (b n))
  exact ⟨_, le_of_tendsto' (integral_tendsto_of_tendsto_of_monotone (fun n => (I n).1) J (.of_forall m) t) fun n => (I n).2.le.trans (b n), hi J⟩
def Co (f : Cf → ℝ) (p : Cf → Space) := ∫ x, 1/‖p x‖*f x^2
def Good (i p) := Rel i p ∧ ∀ᵐ x, p x ≠ 0
lemma CoI {i p} (h : Good i p) : HI (fun x => 1/‖p x‖*f x^2) (Co f p) := by
  obtain ⟨r,-,I⟩ := hardy s c h.1 h.2
  --> r : ℝ;  I : HI (fun x => (‖p x‖ ^ 2)⁻¹ * f x ^ 2) r
  have := h.1.1.continuous; have := s.continuous
  --> this✝ : Continuous p;  this : Continuous f
  refine hi ((I.1.add (cI s c (continuous_const (y:=1)))).mono' (Measurable.aestronglyMeasurable (by fun_prop)) (.of_forall fun x => ?_))
  --> x : Cf  ⊢ ‖1 / ‖p x‖ * f x ^ 2‖ ≤ ((fun x => (‖p x‖ ^ 2)⁻¹ * f x ^ 2) + fun x => 1 * f x ^ 2) x
  rw [norm_of_nonneg (by positivity), Pi.add_apply, ← add_mul, one_div, ← inv_pow]; gcongr; /-> ⊢ ‖p x‖⁻¹ ≤ ‖p x‖⁻¹ ^ 2 + 1 -/ nlinarith [sq_nonneg (‖p x‖⁻¹-1/2)]
lemma CoU {i p} (h : Good i p) {g : Cf → ℝ} {z e r : ℝ} (e0 : 0 ≤ e) (I : HI (fun x => g x*f x^2) r)
    (b : ∀ x, 0 < ‖p x‖ → z/‖p x‖ ≤ g x+e/‖p x‖^2) : z*Co f p ≤ r+4*e*Ti i f := by
  obtain ⟨q,l,J⟩ := hardy s c h.1 h.2
  --> q : ℝ;  l : q ≤ 4 * Ti i f;  J : HI (fun x => (‖p x‖ ^ 2)⁻¹ * f x ^ 2) q
  have := ((CoI s c h).mul z).ae (I.add (J.mul e)) (h.2.mono fun x hx => by linear_combination f x^2*b x (norm_pos_iff.2 hx))
  --> this : z * Co f p ≤ r + e * q
  nlinarith
lemma CoL {i p} (h : Good i p) {g : Cf → ℝ} {r : ℝ} (I : HI (fun x => g x*f x^2) r)
    (b : ∀ x, 0 < ‖p x‖ → g x ≤ 1/‖p x‖) : r ≤ Co f p :=
  I.ae (CoI s c h) (h.2.mono fun x hx => by linear_combination f x^2*b x (norm_pos_iff.2 hx))
end
lemma gN (i) (R : Space) : Good i fun x => x i-R := by
  have : Rel i fun x => x i-R := ⟨by fun_prop, fun x t k => by simp [ev]; /-> x : Cf;  t : ℝ;  k : Fin 3  ⊢ x i + t • EuclideanSpace.single k 1 - R = x i - R + t • EuclideanSpace.single k 1 -/ abel⟩
  exact ⟨this, rne this ⟨.proj i, fun _ => R, fun _ => rfl⟩⟩
lemma gE {i j} (h : j ∈ Iio i) : Good i fun x => x i-x j := by
  have : Rel i fun x => x i-x j := ⟨by fun_prop, fun x t k => by simp [ev, (mem_Iio.1 h).ne]; /-> x : Cf;  t : ℝ;  k : Fin 3  ⊢ x i + t • EuclideanSpace.single k 1 - x j = x i - x j + t • EuclideanSpace.single k 1 -/ abel⟩
  exact ⟨this, rne this ⟨LinearMap.proj (R:=ℝ) (φ := fun _ => Space) i-LinearMap.proj j, 0, fun _ => by simp⟩⟩
def nu (n : Fin 7) : ℝ × Space := nuclei[n.1]'n.2
abbrev M := molecule 22 11 nuclei
lemma en {f} (h : M.IsState f) : M.energy f = ∑ i, (1/2*Ti i f + ∑ j ∈ Iio i, Co f (fun x => x i-x j) - ∑ n, (nu n).1*Co f (fun x => x i-(nu n).2)) + nuclearRepulsion nuclei := by
  obtain ⟨s,c,-,n⟩ := h
  --> s : ContDiff ℝ (↑⊤) f;  c : HasCompactSupport f;  n : ∫ (x : Fin 22 → Space), f x ^ 2 = 1
  have I : HI (fun x => f x^2) 1 := ⟨by simpa using cI s c (continuous_const (y:=1)), n⟩
  refine (((HI.sum univ fun i _ => (((TI s c i).mul (1/2)).add (HI.sum _ fun j hj => CoI s c (gE (i:=i) hj))).sub (HI.sum univ fun n _ => (CoI s c (gN i (nu n).2)).mul (nu n).1)).add (I.mul (nuclearRepulsion nuclei))).cg (fun x => ?_) (by rw [mul_one])).2
  --> x : Cf
  --> ⊢ kinetic M.mass f x + M.potential x * f x ^ 2 = ∑ i, (1 / 2 * ∑ k, D i k f x ^ 2 + ∑ i_1 < i, 1 / ‖x i - x i_1‖ * f x ^ 2 - ∑ i_1, (nu i_1).1 * (1 / ‖x i - (nu i_1).2‖ * f x ^ 2)) + nuclearRepulsion nuclei * f x ^ 2
  have this (g : ℝ × Space → ℝ) : (nuclei.map g).sum = ∑ n, g (nu n) := by simp [nuclei, nu, Fin.sum_univ_succ]
  simp only [M, molecule, kinetic, coulomb, this]
  --> ⊢ ∑ x_1, ∑ x_2, (fderiv ℝ f x) (Pi.single x_1 (EuclideanSpace.single x_2 1)) ^ 2 / (2 * 1) + (∑ x_1, (∑ j < x_1, 1 / ‖x x_1 - x j‖ - ∑ n, (nu n).1 / ‖x x_1 - (nu n).2‖) + nuclearRepulsion nuclei) * f x ^ 2 = …
  rw [add_mul, ← add_assoc, sum_mul, ← sum_add_distrib]; congr 1
  --> ⊢ ∑ x_1, (… + … * f x ^ 2) = …
  refine sum_congr rfl fun i _ => ?_
  --> i : Fin 22;  x✝ : i ∈ univ
  --> ⊢ ∑ x_1, (fderiv ℝ f x) (Pi.single i (EuclideanSpace.single x_1 1)) ^ 2 / (2 * 1) + (∑ j < i, 1 / ‖x i - x j‖ - ∑ n, (nu n).1 / ‖x i - (nu n).2‖) * f x ^ 2 = … - …
  simp only [← sum_div, ← mul_assoc, mul_one_div, ← sum_mul, D, ev]; /-> ⊢ (∑ i_1, (fderiv ℝ f x) (Pi.single i (EuclideanSpace.single i_1 1)) ^ 2) / (2 * 1) + … = 1 / 2 * ∑ k, (fderiv ℝ f x) (Pi.single i (EuclideanSpace.single k 1)) ^ 2 + (∑ j < i, 1 / ‖x i - x j‖) * f x ^ 2 - (∑ n, (nu n).1 / ‖x i - (nu n).2‖) * f x ^ 2 -/ ring
lemma tri {N} (K : Fin N → Fin N → ℝ) (h : ∀ i j, K i j = K j i) : ∑ i, ∑ j, K i j = 2*∑ i, ∑ j ∈ Iio i, K i j + ∑ i, K i i := by
  have this (i j) : K i j = (if j < i then K i j else 0) + (if i < j then K j i else 0) + (if i = j then K i i else 0) := by grind
  conv_lhs => enter [2,i,2,j]; rw [this]
  simp only [sum_add_distrib]
  rw [sum_comm (f := fun i j => if i < j then K j i else 0)]
  simp [← sum_filter, filter_gt_eq_Iio, two_mul]
lemma Dm {f g} (a : Sm f) (b : Sm g) (i k x) : D i k (fun x => f x*g x) x = D i k f x*g x+f x*D i k g x := by
  simpa using (Dl (a.mul b) i k x).unique ((Dl a i k x).mul (Dl b i k x))
lemma cutoff {t E : ℝ} {W : Cf → ℝ} (Wc : Continuous W) (Wb : ∃ C, ∀ x, |W x| ≤ C)
    (h : ∀ f, M.IsState f → E ≤ t*∑ i, Ti i f + ∫ x, W x*f x^2)
    {f} (s : Sm f) (p : Pauli 11 f) (n : f ∈ NS Space 22) (nd : ∀ i k, D i k f ∈ NS Space 22) (n0 : 0 < ∫ x, f x^2) :
    (∃ g, M.IsState g) ∧ E*∫ x, f x^2 ≤ t*∑ i, Ti i f + ∫ x, W x*f x^2 := by
  let b : ContDiffBump (0:Space) := ⟨1,2,one_pos,one_lt_two⟩
  let χ (x : Cf) := ∏ i, b (x i)
  have χs : Sm χ := contDiff_prod fun i _ => b.contDiff.comp (by fun_prop)
  have χc : HasCompactSupport χ := .intro (isCompact_univ_pi fun _ => b.hasCompactSupport) fun x hx => by
    --> x : Cf;  hx : x ∉ Set.univ.pi fun x => tsupport ↑b  ⊢ χ x = 0
    simp only [Set.mem_univ_pi, not_forall] at hx
    --> hx : ∃ x_1, x x_1 ∉ tsupport ↑b
    obtain ⟨i,hi⟩ := hx
    --> i : Fin 22;  hi : x i ∉ tsupport ↑b
    exact prod_eq_zero (mem_univ i) (image_eq_zero_of_notMem_tsupport hi)
  have χ0 : χ 0 = 1 := prod_eq_one fun i _ => b.one_of_mem_closedBall (by simp [b])
  have χp (r : ℝ) (x : Cf) (i j) : χ (r•(x ∘ Equiv.swap i j)) = χ (r•x) := by
    simp only [χ, Pi.smul_apply, comp_apply]; /-> ⊢ ∏ x_1, ↑b (r • x ((Equiv.swap i j) x_1)) = ∏ x_1, ↑b (r • x x_1) -/ exact Equiv.prod_comp (Equiv.swap i j) fun i => b (r•x i)
  clear_value χ
  let g (r : ℝ) (x) := χ (r•x)*f x
  have rs (r : ℝ) : Sm fun x => χ (r•x) := χs.comp (by fun_prop)
  have gs (r) : Sm (g r) := (rs r).mul s
  have gd (r i k x) : D i k (g r) x = r*D i k χ (r•x)*f x+χ (r•x)*D i k f x := by
    rw [Dm (rs r) s]; /-> ⊢ D i k (fun x => χ (r • x)) x * f x + χ (r • x) * D i k f x = r * D i k χ (r • x) * f x + χ (r • x) * D i k f x -/ simp [D, fderiv_comp_smul]
  have key {u v : Cf → ℝ} (uc : Continuous u) (vc : Continuous v) (uk : HasCompactSupport u) {F : Cf → ℝ} (I : Integrable F) (r : ℝ) :
      Integrable (fun x => F x*(u (r•x)*v (r•x))) ∧ Continuous fun r : ℝ => ∫ x, F x*(u (r•x)*v (r•x)) := by
    obtain ⟨C,hC⟩ := (uc.mul vc).bounded_above_of_compact_support uk.mul_right
    --> C : ℝ;  hC : ∀ (x : Cf), ‖(u * v) x‖ ≤ C
    have J (r : ℝ) : Integrable (fun x => F x*(u (r•x)*v (r•x))) := ib I (Continuous.measurable (by fun_prop)) ⟨C, fun x => hC _⟩
    exact ⟨J r, continuous_of_dominated (fun r => (J r).1) (fun r => .of_forall fun x => by rw [norm_mul]; exact mul_le_mul_of_nonneg_left (hC _) (norm_nonneg _)) (I.norm.mul_const C) (.of_forall fun x => by fun_prop)⟩
  have cc := χs.continuous
  --> cc : Continuous χ
  have ff := nII ⟨f,n⟩ ⟨f,n⟩
  --> ff : Integrable (fun x => ↑⟨f, n⟩ x * ↑⟨f, n⟩ x) volume
  have c1 : Continuous fun r => ∫ x, g r x^2 := (key cc cc χc ff 0).2.congr fun r => by congr 1; ext x; simp only [g]; /-> r : ℝ;  x : Cf  ⊢ f x * f x * (χ (r • x) * χ (r • x)) = (χ (r • x) * f x) ^ 2 -/ ring
  have c2 : Continuous fun r => ∫ x, W x*g r x^2 := (key cc cc χc (ib ff Wc.measurable Wb) 0).2.congr fun r => by congr 1; ext x; simp only [g]; /-> r : ℝ;  x : Cf  ⊢ f x * f x * W x * (χ (r • x) * χ (r • x)) = W x * (χ (r • x) * f x) ^ 2 -/ ring
  have c3 (i) : Continuous fun r => Ti i (g r) := by
    have k1 (k) := key (Dc χs i k) (Dc χs i k) (χc.fderiv_apply ℝ _) ff
    --> k1 : ∀ (k : Fin 3) (r : ℝ), Integrable (fun x => ↑⟨f, n⟩ x * ↑⟨f, n⟩ x * (D i k χ (r • x) * D i k χ (r • x))) volume ∧ Continuous fun r => ∫ (x : Cf), ↑⟨f, n⟩ x * ↑⟨f, n⟩ x * (D i k χ (r • x) * D i k χ (r • x))
    have k2 (k) := key cc (Dc χs i k) χc (nII ⟨f,n⟩ ⟨_,nd i k⟩)
    --> k2 : ∀ (k : Fin 3) (r : ℝ), Integrable (fun x => ↑⟨f, n⟩ x * ↑⟨D i k f, ⋯⟩ x * (χ (r • x) * D i k χ (r • x))) volume ∧ Continuous fun r => ∫ (x : Cf), ↑⟨f, n⟩ x * ↑⟨D i k f, ⋯⟩ x * (χ (r • x) * D i k χ (r • x))
    have k3 (k) := key cc cc χc (nII ⟨_,nd i k⟩ ⟨_,nd i k⟩)
    --> k3 : ∀ (k : Fin 3) (r : ℝ), Integrable (fun x => ↑⟨D i k f, ⋯⟩ x * ↑⟨D i k f, ⋯⟩ x * (χ (r • x) * χ (r • x))) volume ∧ Continuous fun r => ∫ (x : Cf), ↑⟨D i k f, ⋯⟩ x * ↑⟨D i k f, ⋯⟩ x * (χ (r • x) * χ (r • x))
    refine (continuous_finset_sum univ fun k _ => (((continuous_pow 2).mul (k1 k 0).2).add ((continuous_const_mul 2).mul (k2 k 0).2)).add (k3 k 0).2).congr fun r => ?_
    --> r : ℝ
    --> ⊢ ∑ i_1, ((((fun a => a ^ 2) * fun r => ∫ (x : Cf), ↑⟨f, n⟩ x * ↑⟨f, n⟩ x * (D i i_1 χ (r • x) * D i i_1 χ (r • x))) + (fun x => 2 * x) * fun r => ∫ (x : Cf), ↑⟨f, n⟩ x * ↑⟨D i i_1 f, ⋯⟩ x * (χ (r • x) * D i i_1 χ (r • x))) + fun r => ∫ (x : Cf), ↑⟨D i i_1 f, ⋯⟩ x * ↑⟨D i i_1 f, ⋯⟩ x * (χ (r • x) * χ (r • x))) r = Ti i (g r)
    exact (HI.sum univ fun k _ => ((((hi (k1 k r).1).mul (r^2)).add ((hi (k2 k r).1).mul (2*r))).add (hi (k3 k r).1)).cg (g := fun x => D i k (g r) x^2) (fun x => by simp only [gd]; ring) rfl).2.symm
  have g0 : g 0 = f := by simp [g, χ0]
  have e : ∀ᶠ r in 𝓝[≠] (0:ℝ), (∃ g, M.IsState g) ∧ E*∫ x, g r x^2 ≤ t*∑ i, Ti i (g r) + ∫ x, W x*g r x^2 := by
    filter_upwards [self_mem_nhdsWithin, nhdsWithin_le_nhds ((c1.tendsto 0).eventually_const_lt (u := 0) (by rwa [g0]))] with r r0 q
    --> r : ℝ;  r0 : r ∈ {0}ᶜ;  q : 0 < ∫ (x : Cf), g r x ^ 2
    have q : 0 < ∫ x, g r x^2 := q
    obtain ⟨m,hm⟩ : ∃ m : ℝ, m^2 = (∫ x, g r x^2)⁻¹ := ⟨_, sq_sqrt (by positivity)⟩
    have st : M.IsState fun x => m*g r x := by
      refine ⟨contDiff_const.mul (gs r), (χc.comp_smul (c := r) r0).mono (fun x hx => by simp only [mem_support, g, mul_ne_zero_iff] at hx ⊢; exact hx.2.1), fun i j a c x => ?_, ?_⟩
      --> i j : Fin 22;  a : i ≠ j;  c : ↑i < 11 ↔ ↑j < 11;  x : Fin 22 → Space
      --> ⊢ (fun x => m * g r x) (x ∘ ⇑(Equiv.swap i j)) = -(fun x => m * g r x) x
      · have := χp r x i j
        --> this : χ (r • x ∘ ⇑(Equiv.swap i j)) = χ (r • x)
        simp only [g, this, p i j a c]; /-> ⊢ m * (χ (r • x) * -f x) = -(m * (χ (r • x) * f x)) -/ ring
      --> ⊢ ∫ (x : Fin 22 → Space), (fun x => m * g r x) x ^ 2 = 1
      · simp only [mul_pow, integral_const_mul, hm, inv_mul_cancel₀ q.ne']
    refine ⟨⟨_,st⟩, ?_⟩
    --> ⊢ E * ∫ (x : Cf), g r x ^ 2 ≤ t * ∑ i, Ti i (g r) + ∫ (x : Cf), W x * g r x ^ 2
    have d (i k x) : D i k (fun x => m*g r x) x = m*D i k (g r) x := by rw [Dm contDiff_const (gs r)]; /-> ⊢ D i k (fun x => m) x * g r x + m * D i k (g r) x = m * D i k (g r) x -/ simp [D]
    have := h _ st
    --> this : E ≤ (t * ∑ i, Ti i fun x => m * g r x) + ∫ (x : Cf), W x * (m * g r x) ^ 2
    simp only [Ti, d, mul_pow, ← mul_sum, mul_left_comm _ (m^2), integral_const_mul, ← mul_add] at this
    --> this : E ≤ m ^ 2 * ((t * ∑ i, ∫ (a : Cf), ∑ i_1, D i i_1 (g r) a ^ 2) + ∫ (a : Cf), W a * g r a ^ 2)
    rwa [hm, le_inv_mul_iff₀' q] at this
  refine ⟨e.exists.choose_spec.1, ?_⟩
  --> ⊢ E * ∫ (x : Cf), f x ^ 2 ≤ t * ∑ i, Ti i f + ∫ (x : Cf), W x * f x ^ 2
  rw [← g0]
  --> ⊢ E * ∫ (x : Cf), g 0 x ^ 2 ≤ t * ∑ i, Ti i (g 0) + ∫ (x : Cf), W x * g 0 x ^ 2
  exact le_of_tendsto_of_tendsto (((c1.const_mul E).tendsto 0).mono_left nhdsWithin_le_nhds) (((((continuous_finset_sum univ fun i _ => c3 i).const_mul t).add c2).tendsto 0).mono_left nhdsWithin_le_nhds) (e.mono fun _ h => h.2)
end Q
end
noncomputable section
open MeasureTheory Finset Function Real SchwartzMap
set_option maxHeartbeats 400000
namespace Q
section
open FourierTransform
def cx : S →L[ℝ] 𝓢(Space,ℂ) := postcompCLM Complex.ofRealCLM
lemma cxa (u x) : cx u x = u x := rfl
def ft : S →L[ℝ] 𝓢(Space,ℂ) := (fourierTransformCLM ℝ).comp cx
lemma ftd (u) : ft u = 𝓕 (cx u) := rfl
def fpr (u v : S) (x : Space) : ℝ := inner ℝ (ft u x) (ft v x)
lemma fpI (u v) : Integrable (fpr u v) := (pairing (innerSL ℝ) (ft u) (ft v)).integrable
lemma fpH (u v) : HI (fpr u v) (ip u v) := by
  have k (u) : HI (fpr u u) (ip u u) := ⟨fpI _ _, by
    --> ⊢ ∫ (x : Space), fpr u u x = (ip u) u
    simp only [fpr, real_inner_self_eq_norm_sq, ftd, integral_norm_sq_fourier, cxa, ipd]; /-> ⊢ ∫ (x : Space), ‖↑(u x)‖ ^ 2 = ∫ (x : Space), u x * u x -/ simp [sq]⟩
  refine ((((k (u+v)).sub (k u)).sub (k v)).mul (1/2)).cg (fun x => ?_) ?_
  --> x : Space  ⊢ fpr u v x = 1 / 2 * (fpr (u + v) (u + v) x - fpr u u x - fpr v v x)
  · simp only [fpr, map_add, SchwartzMap.add_apply, real_inner_add_add_self]; /-> ⊢ inner ℝ ((ft u) x) ((ft v) x) = 1 / 2 * (inner ℝ ((ft u) x) ((ft u) x) + 2 * inner ℝ ((ft u) x) ((ft v) x) + inner ℝ ((ft v) x) ((ft v) x) - inner ℝ ((ft u) x) ((ft u) x) - inner ℝ ((ft v) x) ((ft v) x)) -/ ring
  --> ⊢ (ip u) v = 1 / 2 * ((ip (u + v)) (u + v) - (ip u) u - (ip v) v)
  · simp [ips v u]; /-> ⊢ (ip u) v = 2⁻¹ * ((ip u) u + (ip u) v + ((ip u) v + (ip v) v) - (ip u) u - (ip v) v) -/ ring
lemma fpd (u d x) : ft (pd d u) x = 2*π*Complex.I*(x d*ft u x) := by
  have : cx (pd d u) = LineDeriv.lineDerivOp (ee d) (cx u) := by
    ext x; /-> ⊢ (cx ((pd d) u)) x = (LineDeriv.lineDerivOp (ee d) (cx u)) x -/ exact (congrArg (· (ee d)) (Complex.ofRealCLM.hasFDerivAt.comp x (u.hasFDerivAt x)).fderiv).symm
  rw [ftd, this, fourier_lineDerivOp_eq, SchwartzMap.smul_apply, smulLeftCLM_apply_apply (by fun_prop)]
  --> ⊢ (2 * ↑π * Complex.I) • inner ℝ x (ee d) • (𝓕 (cx u)) x = 2 * ↑π * Complex.I * (↑(x.ofLp d) * (ft u) x)
  simp [ee, EuclideanSpace.inner_single_right, ftd]
lemma fK (u) : HI (fun x => (2*π*‖x‖)^2*fpr u u x) (KE u) :=
  (HI.sum univ fun d _ => fpH (pd d u) (pd d u)).cg fun x => by
    --> ⊢ (2 * π * ‖x‖) ^ 2 * fpr u u x = ∑ i, fpr ((pd i) u) ((pd i) u) x
    simp only [fpr, real_inner_self_eq_norm_sq, fpd, mul_pow, EuclideanSpace.norm_sq_eq]; simp [mul_pow, Fin.sum_univ_three]; /-> ⊢ 2 ^ 2 * π ^ 2 * (x.ofLp 0 ^ 2 + x.ofLp 1 ^ 2 + x.ofLp 2 ^ 2) * ‖(ft u) x‖ ^ 2 = 2 ^ 2 * π ^ 2 * (x.ofLp 0 ^ 2 * ‖(ft u) x‖ ^ 2) + 2 ^ 2 * π ^ 2 * (x.ofLp 1 ^ 2 * ‖(ft u) x‖ ^ 2) + 2 ^ 2 * π ^ 2 * (x.ofLp 2 ^ 2 * ‖(ft u) x‖ ^ 2) -/ ring
lemma htI (t : NNReal) (u v) : Integrable fun x => exp (-t*(2*π*‖x‖)^2)*fpr u v x := by
  simpa only [mul_comm] using ib (g := fun x => exp (-t*(2*π*‖x‖)^2)) (fpI u v) (by fun_prop) ⟨1, fun x => by simp; /-> x : Space  ⊢ 0 ≤ ↑t * (2 * π * ‖x‖) ^ 2 -/ positivity⟩
def ht (t : NNReal) : S →ₗ[ℝ] S →ₗ[ℝ] ℝ := LinearMap.mk₂ ℝ (fun u v => ∫ x, exp (-t*(2*π*‖x‖)^2)*fpr u v x)
  (by intros; rw [← integral_add (htI ..) (htI ..)]; /-> m₁✝ m₂✝ n✝ : S  ⊢ ∫ (x : Space), rexp (-↑t * (2 * π * ‖x‖) ^ 2) * fpr (m₁✝ + m₂✝) n✝ x = ∫ (a : Space), rexp (-↑t * (2 * π * ‖a‖) ^ 2) * fpr m₁✝ n✝ a + rexp (-↑t * (2 * π * ‖a‖) ^ 2) * fpr m₂✝ n✝ a -/ simp only [fpr, map_add, SchwartzMap.add_apply, inner_add_left, mul_add])
  (by intros; rw [← integral_smul]; congr 1; ext; simp only [fpr, map_smul, SchwartzMap.smul_apply, real_inner_smul_left, smul_eq_mul]; /-> c✝ : ℝ;  m✝ n✝ : S;  x✝ : Space  ⊢ rexp (-↑t * (2 * π * ‖x✝‖) ^ 2) * (c✝ * inner ℝ ((ft m✝) x✝) ((ft n✝) x✝)) = c✝ * (rexp (-↑t * (2 * π * ‖x✝‖) ^ 2) * inner ℝ ((ft m✝) x✝) ((ft n✝) x✝)) -/ ring)
  (by intros; rw [← integral_add (htI ..) (htI ..)]; /-> m✝ n₁✝ n₂✝ : S  ⊢ ∫ (x : Space), rexp (-↑t * (2 * π * ‖x‖) ^ 2) * fpr m✝ (n₁✝ + n₂✝) x = ∫ (a : Space), rexp (-↑t * (2 * π * ‖a‖) ^ 2) * fpr m✝ n₁✝ a + rexp (-↑t * (2 * π * ‖a‖) ^ 2) * fpr m✝ n₂✝ a -/ simp only [fpr, map_add, SchwartzMap.add_apply, inner_add_right, mul_add])
  (by intros; rw [← integral_smul]; congr 1; ext; simp only [fpr, map_smul, SchwartzMap.smul_apply, real_inner_smul_right, smul_eq_mul]; ring)
lemma htH (t : NNReal) (u v) : HI (fun x => exp (-t*(2*π*‖x‖)^2)*fpr u v x) (ht t u v) := ⟨htI .., rfl⟩
lemma hts (t u v) : ht t u v = ht t v u := by rw [← (htH ..).2, ← (htH ..).2]; /-> ⊢ ∫ (x : Space), (fun x => rexp (-↑t * (2 * π * ‖x‖) ^ 2) * fpr u v x) x = ∫ (x : Space), (fun x => rexp (-↑t * (2 * π * ‖x‖) ^ 2) * fpr v u x) x -/ simp only [fpr, real_inner_comm]
lemma yuk {a k r : ℝ} {g : ℝ → ℝ} (a0 : 0 < a) (k0 : 0 < k) (h : ∀ r, 0 ≤ r → 1 ≤ g r*(a*r^2+k)) (u v)
    (I : HI (fun x => g (2*π*‖x‖)*fpr v v x) r) : 2*ip v u ≤ a*KE u+k*ip u u+r :=
  ((fpH v u).mul 2).le ((((fK u).mul a).add ((fpH u u).mul k)).add I) fun x => by
    --> ⊢ 2 * fpr v u x ≤ a * ((2 * π * ‖x‖) ^ 2 * fpr u u x) + k * fpr u u x + g (2 * π * ‖x‖) * fpr v v x
    have l := h (2*π*‖x‖) (by positivity)
    --> l : 1 ≤ g (2 * π * ‖x‖) * (a * (2 * π * ‖x‖) ^ 2 + k)
    generalize 2*π*‖x‖ = q at *
    --> q : ℝ;  l : 1 ≤ g q * (a * q ^ 2 + k)
    --> ⊢ 2 * fpr v u x ≤ a * (q ^ 2 * fpr u u x) + k * fpr u u x + g q * fpr v v x
    have z := real_inner_self_nonneg (x := ft v x-(a*q^2+k)•ft u x)
    --> z : 0 ≤ inner ℝ ((ft v) x - (a * q ^ 2 + k) • (ft u) x) ((ft v) x - (a * q ^ 2 + k) • (ft u) x)
    rw [real_inner_sub_sub_self] at z
    --> z : 0 ≤ inner ℝ ((ft v) x) ((ft v) x) - 2 * inner ℝ ((ft v) x) ((a * q ^ 2 + k) • (ft u) x) + inner ℝ ((a * q ^ 2 + k) • (ft u) x) ((a * q ^ 2 + k) • (ft u) x)
    simp only [real_inner_smul_left, real_inner_smul_right] at z
    --> z : 0 ≤ inner ℝ ((ft v) x) ((ft v) x) - 2 * ((a * q ^ 2 + k) * inner ℝ ((ft v) x) ((ft u) x)) + (a * q ^ 2 + k) * ((a * q ^ 2 + k) * inner ℝ ((ft u) x) ((ft u) x))
    refine le_of_mul_le_mul_left ?_ (show 0 < a*q^2+k by positivity)
    --> ⊢ (a * q ^ 2 + k) * (2 * fpr v u x) ≤ (a * q ^ 2 + k) * (… + g q * fpr v v x)
    unfold fpr
    --> ⊢ (a * q ^ 2 + k) * (2 * inner ℝ ((ft v) x) ((ft u) x)) ≤ (a * q ^ 2 + k) * (a * (q ^ 2 * inner ℝ ((ft u) x) ((ft u) x)) + k * inner ℝ ((ft u) x) ((ft u) x) + g q * inner ℝ ((ft v) x) ((ft v) x))
    linear_combination z+mul_le_mul_of_nonneg_right l (real_inner_self_nonneg (x := ft v x))
lemma cq {a : ℝ} (h : 0 < a) (c k : ℝ) : ∫ x : ℝ, Complex.exp (-a*(x-c)^2-2*k*x*Complex.I) = √(π/a)*Complex.exp (-k^2/a-2*k*c*Complex.I) := by
  have : (a:ℂ) ≠ 0 := mod_cast h.ne'
  convert integral_cexp_quadratic (b := -a) (by simpa) (2*a*c-2*k*Complex.I) (-a*c^2) using 2
  --> ⊢ (fun x => …) = fun x => Complex.exp (-↑a * ↑x ^ 2 + (2 * ↑a * ↑c - 2 * ↑k * Complex.I) * ↑x + -↑a * ↑c ^ 2)
  · ext x; congr 1; /-> x : ℝ  ⊢ -↑a * (↑x - ↑c) ^ 2 - 2 * ↑k * ↑x * Complex.I = … + -↑a * ↑c ^ 2 -/ ring
  --> ⊢ ↑√(π / a) = (↑π / - -↑a) ^ (1 / 2)
  · rw [sqrt_eq_rpow, Complex.ofReal_cpow (by positivity)]; /-> ⊢ ↑(π / a) ^ ↑(1 / 2) = (↑π / - -↑a) ^ (1 / 2) -/ simp
  --> ⊢ … = Complex.exp (-↑a * ↑c ^ 2 - (2 * ↑a * ↑c - 2 * ↑k * Complex.I) ^ 2 / (4 * -↑a))
  · congr 1; field_simp; /-> ⊢ ↑k * (-↑k - ↑a * 2 * ↑c * Complex.I) * 4 = -(↑a ^ 2 * ↑c ^ 2 * 4) - -(2 ^ 2 * (↑a * ↑c - ↑k * Complex.I) ^ 2) -/ linear_combination (-4*k^2:ℂ)*Complex.I_sq
lemma cp3 (f : Fin 3 → ℝ → ℂ) : ∫ x : Space, ∏ d, f d (x d) = ∏ d, ∫ x, f d x :=
  ((EuclideanSpace.volume_preserving_symm_measurableEquiv_toLp (Fin 3)).integral_comp' fun x => ∏ d, f d (x d)).trans (integral_fintype_prod_volume_eq_prod f)
lemma ftg {a} (h : ∀ d, 0 < a d) (c k) : ft (gs a c) k = ∏ d, √(π/a d)*Complex.exp (-(π*k d:ℝ)^2/a d-2*(π*k d:ℝ)*c d*Complex.I) := by
  simp only [← cq (h _), ← cp3]
  --> ⊢ (ft (gs a c)) k = ∫ (x : Space), ∏ x_1, Complex.exp (-↑(a x_1) * (↑(x.ofLp x_1) - ↑(c x_1)) ^ 2 - 2 * ↑(π * k.ofLp x_1) * ↑(x.ofLp x_1) * Complex.I)
  rw [ftd, fourier_coe, fourier_eq']; congr 1; ext x
  --> x : Space  ⊢ Complex.exp (↑(-2 * π * inner ℝ x k) * Complex.I) • (cx (gs a c)) x = …
  simp [cxa, gsa h, G3, G, Fin.prod_univ_three, ← Complex.exp_add, PiLp.inner_apply, Fin.sum_univ_three]; congr 1; ring
lemma htg {a b} (h : ∀ d, 0 < a d) (k : ∀ d, 0 < b d) (c e t) : ht t (gs a c) (gs b e) =
    ∏ d, exp (-(c d-e d)^2/(1/a d+1/b d+4*t))*√(π/(a d*b d)/(1/a d+1/b d+4*t)) := by
  let s (d) := 1/a d+1/b d+4*t
  have s0 (d) : 0 < s d := by have := h d; have := k d; simp only [s]; /-> this✝ : 0 < a d;  this : 0 < b d  ⊢ 0 < 1 / a d + 1 / b d + 4 * ↑t -/ positivity
  have z : ∫ x, (exp (-t*(2*π*‖x‖)^2):ℝ) * (ft (gs b e) x * starRingEnd ℂ (ft (gs a c) x)) = (∏ d, exp (-(c d-e d)^2/s d)*√(π/(a d*b d)/s d) : ℝ) := by
    convert cp3 (fun d x => (√(π/a d)*√(π/b d):ℂ)*Complex.exp (-(π^2*s d:ℝ)*(x-(0:ℝ))^2-2*(π*(e d-c d):ℝ)*x*Complex.I)) using 1
    --> ⊢ … = ∫ (x : Space), ∏ d, ↑√(π / a d) * ↑√(π / b d) * Complex.exp (-↑(π ^ 2 * s d) * (↑(x.ofLp d) - ↑0) ^ 2 - 2 * ↑(π * (e d - c d)) * ↑(x.ofLp d) * Complex.I)
    · congr 1; ext x
      --> x : Space
      --> ⊢ ↑(rexp (-↑t * (2 * π * ‖x‖) ^ 2)) * ((ft (gs b e)) x * (starRingEnd ℂ) ((ft (gs a c)) x)) = ∏ d, ↑√(π / a d) * ↑√(π / b d) * Complex.exp (-↑(π ^ 2 * s d) * (↑(x.ofLp d) - ↑0) ^ 2 - 2 * ↑(π * (e d - c d)) * ↑(x.ofLp d) * Complex.I)
      simp only [ftg h, ftg k, mul_pow _ ‖x‖, EuclideanSpace.norm_sq_eq, mul_sum, exp_sum, Complex.ofReal_prod, map_prod, ← prod_mul_distrib, norm_eq_abs, sq_abs]
      congr 1; ext d
      --> d : Fin 3
      --> ⊢ ↑(rexp (-↑t * ((2 * π) ^ 2 * x.ofLp d ^ 2))) * (↑√(π / b d) * Complex.exp (-↑(π * x.ofLp d) ^ 2 / ↑(b d) - 2 * ↑(π * x.ofLp d) * ↑(e d) * Complex.I) * (starRingEnd ℂ) (↑√(π / a d) * Complex.exp (-↑(π * x.ofLp d) ^ 2 / ↑(a d) - 2 * ↑(π * x.ofLp d) * ↑(c d) * Complex.I))) = …
      have q (A B x y z w : ℂ) (l : x+y+z = w) : x.exp*(B*y.exp*(A*z.exp)) = A*B*w.exp := by simp only [← l, Complex.exp_add]; /-> ⊢ … = A * B * (Complex.exp x * Complex.exp y * Complex.exp z) -/ ring
      rw [map_mul, Complex.conj_ofReal, ← Complex.exp_conj, Complex.ofReal_exp]
      --> ⊢ Complex.exp ↑… * (… * (↑√(π / a d) * Complex.exp ((starRingEnd ℂ) …))) = …
      apply q; simp [s, map_ofNat]; /-> ⊢ -(↑↑t * ((2 * ↑π) ^ 2 * ↑(x.ofLp d) ^ 2)) + (-(↑π * ↑(x.ofLp d)) ^ 2 / ↑(b d) - 2 * (↑π * ↑(x.ofLp d)) * ↑(e d) * Complex.I) + (-(↑π * ↑(x.ofLp d)) ^ 2 / ↑(a d) + 2 * (↑π * ↑(x.ofLp d)) * ↑(c d) * Complex.I) = -(↑π ^ 2 * ((↑(a d))⁻¹ + (↑(b d))⁻¹ + 4 * ↑↑t) * ↑(x.ofLp d) ^ 2) - 2 * (↑π * (↑(e d) - ↑(c d))) * ↑(x.ofLp d) * Complex.I -/ ring
    --> ⊢ … = ∏ d, ∫ (x : ℝ), ↑√(π / a d) * ↑√(π / b d) * Complex.exp (-↑(π ^ 2 * s d) * (↑x - ↑0) ^ 2 - 2 * ↑(π * (e d - c d)) * ↑x * Complex.I)
    · rw [Complex.ofReal_prod]; congr 1; ext d
      --> d : Fin 3  ⊢ ↑(rexp (-(c d - e d) ^ 2 / s d) * √(π / (a d * b d) / s d)) = …
      have := s0 d; have := h d; have := k d
      --> this✝¹ : 0 < s d;  this✝ : 0 < a d;  this : 0 < b d
      rw [integral_const_mul, cq (by positivity)]
      --> ⊢ … = ↑√(π / a d) * ↑√(π / b d) * (↑√(π / (π ^ 2 * s d)) * Complex.exp (-↑(π * (e d - c d)) ^ 2 / ↑(π ^ 2 * s d) - 2 * ↑(π * (e d - c d)) * ↑0 * Complex.I))
      have q : √(π/(a d*b d)/s d) = √(π/a d)*√(π/b d)*√(π/(π^2*s d)) := by
        rw [← sqrt_mul (by positivity), ← sqrt_mul (by positivity)]; congr 1; /-> ⊢ π / (a d * b d) / s d = π / a d * (π / b d) * (π / (π ^ 2 * s d)) -/ field_simp
      have r : -(c d-e d)^2/s d = -(π*(e d-c d))^2/(π^2*s d) := by field_simp; /-> ⊢ -(c d - e d) ^ 2 = -(e d - c d) ^ 2 -/ ring
      rw [q, r]; push_cast; simp only [mul_zero, zero_mul, sub_zero]; /-> ⊢ Complex.exp (-(↑π * (↑(e d) - ↑(c d))) ^ 2 / (↑π ^ 2 * ↑(s d))) * (↑√(π / a d) * ↑√(π / b d) * ↑√(π / (π ^ 2 * s d))) = ↑√(π / a d) * ↑√(π / b d) * (↑√(π / (π ^ 2 * s d)) * Complex.exp (-(↑π * (↑(e d) - ↑(c d))) ^ 2 / (↑π ^ 2 * ↑(s d)))) -/ ring
  have I := Integrable.of_integral_ne_zero (z.trans_ne (Complex.ofReal_ne_zero.2 (prod_pos fun d _ => by have := s0 d; have := h d; have := k d; positivity).ne'))
  --> I : Integrable (fun a_1 => ↑(rexp (-↑t * (2 * π * ‖a_1‖) ^ 2)) * ((ft (gs b e)) a_1 * (starRingEnd ℂ) ((ft (gs a c)) a_1))) volume
  have r := integral_re I
  --> r : ∫ (x : Space), RCLike.re (↑(rexp (-↑t * (2 * π * ‖x‖) ^ 2)) * ((ft (gs b e)) x * (starRingEnd ℂ) ((ft (gs a c)) x))) = RCLike.re (∫ (x : Space), ↑(rexp (-↑t * (2 * π * ‖x‖) ^ 2)) * ((ft (gs b e)) x * (starRingEnd ℂ) ((ft (gs a c)) x)))
  rw [z] at r
  --> r : … = RCLike.re ↑(∏ d, rexp (-(c d - e d) ^ 2 / s d) * √(π / (a d * b d) / s d))
  simp only [RCLike.re_to_complex, Complex.re_ofReal_mul, Complex.ofReal_re] at r
  --> r : ∫ (x : Space), rexp (-↑t * (2 * π * ‖x‖) ^ 2) * ….re = ∏ d, …
  exact r
end
lemma bss {V ι κ} [AddCommGroup V] [Module ℝ V] (b : V →ₗ[ℝ] V →ₗ[ℝ] ℝ) (s : Finset ι) (t : Finset κ) (x : ι → ℝ) (y : κ → ℝ) (u : ι → V) (v : κ → V) :
    b (∑ i ∈ s, x i•u i) (∑ j ∈ t, y j•v j) = ∑ i ∈ s, x i*∑ j ∈ t, y j*b (u i) (v j) := by
  rw [map_sum b, LinearMap.sum_apply]; refine sum_congr rfl fun i _ => ?_
  rw [map_smul, LinearMap.smul_apply]; simp
lemma lehm (T : S →ₗ[ℝ] S) (sy : ∀ u v, ip u (T v) = ip v (T u)) (l φ : ℕ → S) (h : ∀ u, (∀ i < 11, ip (l i) u = 0) → 0 ≤ ip u (T u))
    (n : ∀ x : ℕ → ℝ, ip (∑ i ∈ range 11, x i•φ i) (T (∑ i ∈ range 11, x i•φ i)) ≤ -∑ i ∈ range 11, x i^2) (u) :
    0 ≤ ip u (T u) + ∑ i ∈ range 11, ip (T (φ i)) u^2 := by
  let P := Fintype.linearCombination ℝ fun i : Fin 11 => φ i
  let L : S →ₗ[ℝ] Fin 11 → ℝ := LinearMap.pi fun i => ip (l i)
  have h' (u) (e : L u = 0) := h u fun i hi => congrFun e ⟨i,hi⟩
  --> h' : ∀ (u : S), L u = 0 → 0 ≤ (ip u) (T u)
  have n' (x) : ip (P x) (T (P x)) ≤ -∑ i, x i^2 := by
    simpa only [sum_range, Fin.is_lt, dif_pos, Fin.eta, P, Fintype.linearCombination_apply] using n fun i => if h : i < 11 then x ⟨i,h⟩ else 0
  have inj : Injective (L ∘ₗ P) := (injective_iff_map_eq_zero _).2 fun x e => by
    --> x : Fin 11 → ℝ;  e : (L ∘ₗ P) x = 0  ⊢ x = 0
    have := (sum_eq_zero_iff_of_nonneg fun i (_ : i ∈ univ) => sq_nonneg (x i)).1 (le_antisymm (by linarith [h' _ e, n' x]) (by positivity))
    --> this : ∀ i ∈ univ, x i ^ 2 = 0
    ext i; /-> i : Fin 11  ⊢ x i = 0 i -/ simpa using this i
  obtain ⟨x,e⟩ := LinearMap.injective_iff_surjective.1 inj (L u)
  --> x : Fin 11 → ℝ;  e : (L ∘ₗ P) x = L u
  have a := h' (u-P x) (by rw [map_sub, ← e]; /-> ⊢ (L ∘ₗ P) x - L (P x) = 0 -/ simp)
  --> a : 0 ≤ (ip (u - P x)) (T (u - P x))
  simp only [map_sub, LinearMap.sub_apply, sy (P x) u] at a
  --> a : 0 ≤ (ip u) (T u) - (ip u) (T (P x)) - ((ip u) (T (P x)) - (ip (P x)) (T (P x)))
  have b : ip u (T (P x)) = ∑ i : Fin 11, x i*ip (T (φ i)) u := by simp [P, Fintype.linearCombination_apply, ips u]
  have c : 0 ≤ ∑ i : Fin 11, (x i+ip (T (φ i)) u)^2 := by positivity
  simp only [add_sq, sum_add_distrib, mul_assoc, ← mul_sum] at c
  --> c : 0 ≤ ∑ x_1, x x_1 ^ 2 + 2 * ∑ i, x i * (ip (T (φ ↑i))) u + ∑ x, (ip (T (φ ↑x))) u ^ 2
  rw [sum_range]; /-> ⊢ 0 ≤ (ip u) (T u) + ∑ i, (ip (T (φ ↑i))) u ^ 2 -/ linarith [n' x]
end Q
end
noncomputable section
open MeasureTheory Finset Function Real SchwartzMap
set_option maxHeartbeats 400000
namespace Q
lemma WI (w f g : S) : Integrable (fun p : Space × Space => g p.1*f p.2*w (p.2-p.1)) (volume.prod volume) :=
  ib (g.integrable.mul_prod f.integrable) (by fun_prop) ((sbd w).imp fun _ h _ => h _)
def WW (w : S) : S →ₗ[ℝ] S →ₗ[ℝ] ℝ := LinearMap.mk₂ ℝ (fun f g => ∫ p : Space × Space, g p.1*f p.2*w (p.2-p.1) ∂volume.prod volume)
  (by intros; rw [← integral_add (WI ..) (WI ..)]; congr 1; ext; simp; /-> x✝ : Space × Space  ⊢ n✝ x✝.1 * (m₁✝ x✝.2 + m₂✝ x✝.2) * w (x✝.2 - x✝.1) = n✝ x✝.1 * m₁✝ x✝.2 * w (x✝.2 - x✝.1) + n✝ x✝.1 * m₂✝ x✝.2 * w (x✝.2 - x✝.1) -/ ring)
  (by intros; rw [← integral_smul]; congr 1; ext; simp; /-> c✝ : ℝ;  x✝ : Space × Space  ⊢ n✝ x✝.1 * (c✝ * m✝ x✝.2) * w (x✝.2 - x✝.1) = c✝ * (n✝ x✝.1 * m✝ x✝.2 * w (x✝.2 - x✝.1)) -/ ring)
  (by intros; rw [← integral_add (WI ..) (WI ..)]; congr 1; ext; simp; /-> x✝ : Space × Space  ⊢ (n₁✝ x✝.1 + n₂✝ x✝.1) * m✝ x✝.2 * w (x✝.2 - x✝.1) = n₁✝ x✝.1 * m✝ x✝.2 * w (x✝.2 - x✝.1) + n₂✝ x✝.1 * m✝ x✝.2 * w (x✝.2 - x✝.1) -/ ring)
  (by intros; rw [← integral_smul]; congr 1; ext; simp; /-> c✝ : ℝ;  x✝ : Space × Space  ⊢ c✝ * n✝ x✝.1 * m✝ x✝.2 * w (x✝.2 - x✝.1) = c✝ * (n✝ x✝.1 * m✝ x✝.2 * w (x✝.2 - x✝.1)) -/ ring)
lemma WWd (w f g) : WW w f g = ∫ p : Space × Space, g p.1*f p.2*w (p.2-p.1) ∂volume.prod volume := rfl
lemma WWi (w f g) : WW w f g = ∫ y, g y*∫ x, f x*w (x-y) := by
  rw [WWd, integral_prod _ (WI ..)]; /-> ⊢ ∫ (x : Space) (y : Space), g (x, y).1 * f (x, y).2 * w ((x, y).2 - (x, y).1) = … -/ simp only [mul_assoc, integral_const_mul]
lemma WWs (s : Finset ℕ) (c : ℕ → ℝ) (w : ℕ → S) (f g) : WW (∑ i ∈ s, c i•w i) f g = ∑ i ∈ s, c i*WW (w i) f g := by
  simp only [WWd, ← integral_const_mul]
  --> ⊢ ∫ (p : Space × Space), g p.1 * f p.2 * (∑ i ∈ s, c i • w i) (p.2 - p.1) ∂volume.prod volume = ∑ i ∈ s, ∫ (a : Space × Space), c i * (g a.1 * f a.2 * (w i) (a.2 - a.1)) ∂volume.prod volume
  rw [← integral_finset_sum _ fun i _ => (WI ..).const_mul _]; congr 1; ext; /-> x✝ : Space × Space  ⊢ g x✝.1 * f x✝.2 * (∑ i ∈ s, c i • w i) (x✝.2 - x✝.1) = ∑ i ∈ s, c i * (g x✝.1 * f x✝.2 * (w i) (x✝.2 - x✝.1)) -/ simp [mul_sum, mul_left_comm]
section
open Equiv
variable {N : ℕ}
lemma two {i j : Fin N} (h : j ≠ i) (w : S) (f : Fin N → S) : HI (fun x : Fin N → Space => w (x i-x j)*∏ k, f k (x k))
    (WW w (f i) (f j)*∏ k ∈ (univ.erase i).erase j, ∫ y, f k y) := by
  have I : Integrable fun x : Fin N → Space => w (x i-x j)*∏ k, f k (x k) := nI ⟨_, nMu ⟨_, nP f⟩ (by fun_prop) ((sbd w).imp fun _ h _ => h _)⟩
  refine ⟨I, ?_⟩
  --> ⊢ ∫ (x : Fin N → Space), … x = ((WW w) (f i)) (f j) * …
  rw [← ((hi I).sl i).2]
  --> ⊢ ∫ (x : Fin N → Space), (fun x => rho (x i) * ∫ (y : Space), w (update x i y i - update x i y j) * ∏ k, (f k) (update x i y k)) x = …
  let g (k) (y : Space) := if k = i then rho y else if k = j then f j y*∫ x, f i x*w (x-y) else f k y
  have sp (a : Fin N → ℝ) := (mul_prod_erase (univ.erase i) a (a := j) (by simpa)).symm
  --> sp : ∀ (a : Fin N → ℝ), ∏ x ∈ univ.erase i, a x = a j * ∏ x ∈ (univ.erase i).erase j, a x
  have ge (k) (hk : k ∈ (univ.erase i).erase j) : g k = f k := by simp at hk; /-> hk : ¬k = j ∧ ¬k = i -/ simp [g, hk]
  convert integral_fintype_prod_volume_eq_prod g using 1
  --> ⊢ … = ∫ (x : Fin N → Space), ∏ i, g i (x i)
  · congr 1; ext x
    --> x : Fin N → Space  ⊢ … = ∏ i, g i (x i)
    rw [← mul_prod_erase _ _ (mem_univ i), sp, prod_congr rfl fun k hk => congrFun (ge k hk) _]
    --> ⊢ … = g i (x i) * (g j (x j) * ∏ k ∈ (univ.erase i).erase j, (f k) (x k))
    simp only [pup fun k => f k, update_self, update_of_ne h, sp, g, if_true, if_neg h, mul_comm (w _), mul_right_comm _ _ (w _), integral_mul_const]; /-> ⊢ rho (x i) * ((∫ (a : Space), (f i) a * w (a - x j)) * ((f j) (x j) * ∏ j ∈ (univ.erase i).erase j, (f j) (x j))) = rho (x i) * (((f j) (x j) * ∫ (x_1 : Space), (f i) x_1 * w (x_1 - x j)) * ∏ j ∈ (univ.erase i).erase j, (f j) (x j)) -/ ring
  --> ⊢ ((WW w) (f i)) (f j) * ∏ k ∈ (univ.erase i).erase j, ∫ (y : Space), (f k) y = ∏ i, ∫ (x : Space), g i x
  · rw [← mul_prod_erase _ _ (mem_univ i), sp, prod_congr rfl fun k hk => congrArg (integral volume) (ge k hk)]
    --> ⊢ … = (∫ (x : Space), g i x) * ((∫ (x : Space), g j x) * ∏ k ∈ (univ.erase i).erase j, integral volume ⇑(f k))
    simp only [g, if_true, if_neg h, rhoI.2, one_mul, WWi]
variable (sp : Fin N → Prop) [DecidablePred sp]
def sg (σ : Perm (Fin N)) : ℝ := if ∀ i, (sp (σ i) ↔ sp i) then (σ.sign:ℤ) else 0
variable {sp}
lemma sgn {σ} (h : sg sp σ ≠ 0) : ∀ i, (sp (σ i) ↔ sp i) := by by_contra n; /-> n : ¬∀ (i : Fin N), sp (σ i) ↔ sp i  ⊢ False -/ exact h (if_neg n)
lemma sgs {i j} (n : i ≠ j) (h : sp i ↔ sp j) (σ) : sg sp (σ*Equiv.swap i j) = -sg sp σ := by
  have a (k) : sp (Equiv.swap i j k) ↔ sp k := by rw [swap_apply_def]; /-> ⊢ sp (if k = i then j else if k = j then i else k) ↔ sp k -/ grind
  have b : (∀ k, (sp ((σ*Equiv.swap i j) k) ↔ sp k)) ↔ ∀ k, (sp (σ k) ↔ sp k) :=
    (Equiv.swap i j).forall_congr fun k => by simp [a]
  simp only [sg, b]; /-> ⊢ (if ∀ (k : Fin N), sp (σ k) ↔ sp k then ↑↑(Perm.sign (σ * Equiv.swap i j)) else 0) = -if ∀ (i : Fin N), sp (σ i) ↔ sp i then ↑↑(Perm.sign σ) else 0 -/ split_ifs <;> simp [n]
variable (sp) in
def Sl (f : Fin N → Fin N → S) (x : Fin N → Space) := ∑ σ, sg sp σ*∏ k, f k (σ k) (x k)
lemma SlN (f) : Sl sp f ∈ NS Space N := by
  convert Submodule.sum_mem (NS Space N) (t := univ) fun σ _ => Submodule.smul_mem _ (sg sp σ) (nP fun k => f k (σ k))
  --> ⊢ Sl sp f = ∑ i, sg sp i • fun x => ∏ i_1, (f i_1 (i i_1)) (x i_1)
  ext x; /-> x : Fin N → Space  ⊢ Sl sp f x = (∑ i, sg sp i • fun x => ∏ i_1, (f i_1 (i i_1)) (x i_1)) x -/ simp [Sl]
lemma Sl2 {w : (Fin N → Space) → ℝ} {f g : Fin N → Fin N → S} {r : Perm (Fin N) → Perm (Fin N) → ℝ}
    (h : ∀ σ τ : Perm (Fin N), HI (fun x => w x*∏ k, f k (σ k) (x k)*g k (τ k) (x k)) (r σ τ)) :
    HI (fun x => w x*(Sl sp f x*Sl sp g x)) (∑ σ, ∑ τ, sg sp σ*sg sp τ*r σ τ) :=
  (HI.sum _ fun σ _ => HI.sum _ fun τ _ => (h σ τ).mul (sg sp σ*sg sp τ)).cg fun x => by
    --> ⊢ w x * (Sl sp f x * Sl sp g x) = ∑ i ∈ ?m.65, ∑ i_1 ∈ ?m.82 i, sg sp i * sg sp i_1 * (w x * ∏ k, (f k (i k)) (x k) * (g k (i_1 k)) (x k))
    rw [Sl, Sl, sum_mul_sum]; simp only [mul_sum, prod_mul_distrib]; congr! 2; /-> x✝¹ : Perm (Fin N);  a✝¹ : x✝¹ ∈ univ;  x✝ : Perm (Fin N);  a✝ : x✝ ∈ univ  ⊢ w x * ((sg sp x✝¹ * ∏ k, (f k (x✝¹ k)) (x k)) * (sg sp x✝ * ∏ k, (g k (x✝ k)) (x k))) = sg sp x✝¹ * sg sp x✝ * (w x * ((∏ x_1, (f x_1 (x✝¹ x_1)) (x x_1)) * ∏ x_1, (g x_1 (x✝ x_1)) (x x_1))) -/ ring
def up1 (φ : Fin N → S) (i : Fin N) (T : S → S) (k a : Fin N) := if k = i then T (φ a) else φ a
variable {φ : Fin N → S} (o : ∀ a b, (sp a ↔ sp b) → ip (φ a) (φ b) = if a = b then 1 else 0)
include o
lemma orth {σ τ : Perm (Fin N)} {s : Finset (Fin N)} {r : ℝ} (h : sg sp σ*sg sp τ*(r*∏ k ∈ s, ip (φ (σ k)) (φ (τ k))) ≠ 0) : ∀ k ∈ s, σ k = τ k := by
  simp only [mul_ne_zero_iff, prod_ne_zero_iff] at h
  --> h : (sg sp σ ≠ 0 ∧ sg sp τ ≠ 0) ∧ r ≠ 0 ∧ ∀ a ∈ s, (ip (φ (σ a))) (φ (τ a)) ≠ 0
  intro k hk
  --> k : Fin N;  hk : k ∈ s
  simpa [o _ _ ((sgn h.1.1 k).trans (sgn h.1.2 k).symm)] using h.2.2 k hk
lemma Sl1 (i) (T R : S → S) : HI (fun x => Sl sp (up1 φ i T) x*Sl sp (up1 φ i R) x) (∑ σ, sg sp σ^2*ip (T (φ (σ i))) (R (φ (σ i)))) := by
  refine (Sl2 (sp := sp) (w := fun _ => 1) (f := up1 φ i T) (g := up1 φ i R) fun σ τ => (HI.pi fun k => ipI _ _).mul 1).cg (by simp) (sum_congr rfl fun σ _ => ?_)
  --> σ : Perm (Fin N);  x✝ : σ ∈ univ
  --> ⊢ … = ∑ τ, sg sp σ * sg sp τ * (1 * ∏ d, (ip (up1 φ i T d (σ d))) (up1 φ i R d (τ d)))
  have e (τ : Perm (Fin N)) : 1*∏ k, ip (up1 φ i T k (σ k)) (up1 φ i R k (τ k)) = ip (T (φ (σ i))) (R (φ (τ i)))*∏ k ∈ univ.erase i, ip (φ (σ k)) (φ (τ k)) := by
    rw [one_mul, ← mul_prod_erase _ _ (mem_univ i)]; congr 1; /-> ⊢ (ip (up1 φ i T i (σ i))) (up1 φ i R i (τ i)) = (ip (T (φ (σ i)))) (R (φ (τ i))) -/ simp [up1]
    --> ⊢ ∏ x ∈ univ.erase i, (ip (up1 φ i T x (σ x))) (up1 φ i R x (τ x)) = …
    exact prod_congr rfl fun k hk => by simp [up1, ne_of_mem_erase hk]
  simp only [e]
  --> ⊢ … = ∑ x, sg sp σ * sg sp x * ((ip (T (φ (σ i)))) (R (φ (x i))) * ∏ k ∈ univ.erase i, (ip (φ (σ k))) (φ (x k)))
  rw [Fintype.sum_eq_single σ]; /-> ⊢ … = sg sp σ * sg sp σ * ((ip (T (φ (σ i)))) (R (φ (σ i))) * ∏ k ∈ univ.erase i, (ip (φ (σ k))) (φ (σ k))) -/ simp [o, sq]
  --> ⊢ ∀ (x : Perm (Fin N)), x ≠ σ → … = 0
  intro τ; contrapose; intro h
  --> τ : Perm (Fin N)
  --> h : ¬sg sp σ * sg sp τ * ((ip (T (φ (σ i)))) (R (φ (τ i))) * ∏ k ∈ univ.erase i, (ip (φ (σ k))) (φ (τ k))) = 0
  --> ⊢ τ = σ
  have := orth o h
  --> this : ∀ k ∈ univ.erase i, σ k = τ k
  simp only [mem_erase, mem_univ, and_true] at this
  --> this : ∀ (k : Fin N), k ≠ i → σ k = τ k
  obtain ⟨m,hm⟩ := σ.surjective (τ i)
  --> m : Fin N;  hm : σ m = τ i
  have := τ.injective.eq_iff (a := m) (b := i)
  --> this : τ m = τ i ↔ m = i
  ext1 k; /-> k : Fin N  ⊢ τ k = σ k -/ grind
lemma SlW {i j : Fin N} (n : j ≠ i) (w : S) : HI (fun x => w (x i-x j)*(Sl sp (fun _ => φ) x*Sl sp (fun _ => φ) x))
    (∑ σ, sg sp σ^2*(WW w (ml (φ (σ i)) (φ (σ i))) (ml (φ (σ j)) (φ (σ j))) - if (sp (σ i) ↔ sp (σ j)) then WW w (ml (φ (σ i)) (φ (σ j))) (ml (φ (σ j)) (φ (σ i))) else 0)) := by
  refine (Sl2 (sp := sp) (f := fun _ => φ) (g := fun _ => φ) fun σ τ => two n w fun k => ml (φ (σ k)) (φ (τ k))).cg (fun _ => rfl) (sum_congr rfl fun σ _ => ?_)
  --> σ : Perm (Fin N);  x✝ : σ ∈ univ
  --> ⊢ … = ∑ τ, sg sp σ * sg sp τ * (((WW w) ((ml (φ (σ i))) (φ (τ i)))) ((ml (φ (σ j))) (φ (τ j))) * ∏ k ∈ (univ.erase i).erase j, ∫ (y : Space), ((ml (φ (σ k))) (φ (τ k))) y)
  simp only [ml_ap, ← ipd]
  --> ⊢ … = ∑ τ, sg sp σ * sg sp τ * (… * ∏ k ∈ (univ.erase i).erase j, (ip (φ (σ k))) (φ (τ k)))
  rw [Fintype.sum_eq_add σ (σ*Equiv.swap i j) (by simp [n.symm])]
  --> ⊢ … = sg sp σ * sg sp σ * (((WW w) ((ml (φ (σ i))) (φ (σ i)))) ((ml (φ (σ j))) (φ (σ j))) * ∏ k ∈ (univ.erase i).erase j, (ip (φ (σ k))) (φ (σ k))) + sg sp σ * sg sp (σ * Equiv.swap i j) * (((WW w) ((ml (φ (σ i))) (φ ((σ * Equiv.swap i j) i)))) ((ml (φ (σ j))) (φ ((σ * Equiv.swap i j) j))) * ∏ k ∈ (univ.erase i).erase j, (ip (φ (σ k))) (φ ((σ * Equiv.swap i j) k)))
  · rw [prod_eq_one (by simp [o]), prod_eq_one (by intro k hk; simp at hk; /-> k : Fin N;  hk : ¬k = j ∧ ¬k = i  ⊢ (ip (φ (σ k))) (φ ((σ * Equiv.swap i j) k)) = 1 -/ simp [swap_apply_def, hk, o])]
    --> ⊢ … = sg sp σ * sg sp σ * (… * 1) + … * (… * 1)
    by_cases z : sg sp σ = 0
    --> z : sg sp σ = 0
    · simp [z]
    --> z : ¬sg sp σ = 0
    simp only [sgn z]
    --> ⊢ sg sp σ ^ 2 * (… - if sp i ↔ sp j then … else 0) = …
    split_ifs with h
    --> h : sp i ↔ sp j  ⊢ sg sp σ ^ 2 * (… - …) = …
    · simp [sgs n.symm h]; /-> ⊢ … = sg sp σ * sg sp σ * … + -(sg sp σ * sg sp σ * ((WW w) ((ml (φ (σ i))) (φ (σ j)))) ((ml (φ (σ j))) (φ (σ i)))) -/ ring
    --> h : ¬(sp i ↔ sp j)  ⊢ sg sp σ ^ 2 * (… - 0) = …
    · have : sg sp (σ*Equiv.swap i j) = 0 := by by_contra q; /-> q : ¬sg sp (σ * Equiv.swap i j) = 0  ⊢ False -/ exact h (by simpa [sgn z] using sgn q j)
      simp [this, sq]
  --> ⊢ ∀ (x : Perm (Fin N)), x ≠ σ ∧ x ≠ σ * Equiv.swap i j → sg sp σ * sg sp x * (((WW w) ((ml (φ (σ i))) (φ (x i)))) ((ml (φ (σ j))) (φ (x j))) * ∏ k ∈ (univ.erase i).erase j, (ip (φ (σ k))) (φ (x k))) = 0
  intro τ q; by_contra h
  --> τ : Perm (Fin N);  q : τ ≠ σ ∧ τ ≠ σ * Equiv.swap i j
  --> h : ¬sg sp σ * sg sp τ * (((WW w) ((ml (φ (σ i))) (φ (τ i)))) ((ml (φ (σ j))) (φ (τ j))) * ∏ k ∈ (univ.erase i).erase j, (ip (φ (σ k))) (φ (τ k))) = 0
  --> ⊢ False
  have := orth o h
  --> this : ∀ k ∈ (univ.erase i).erase j, σ k = τ k
  simp only [mem_erase, mem_univ, and_true] at this
  --> this : ∀ (k : Fin N), k ≠ j ∧ k ≠ i → σ k = τ k
  have a (l) (hl : l = i ∨ l = j) : τ l = σ i ∨ τ l = σ j := by
    obtain ⟨m,hm⟩ := σ.surjective (τ l)
    --> m : Fin N;  hm : σ m = τ l
    have := τ.injective.eq_iff (a := m) (b := l)
    --> this : τ m = τ l ↔ m = l
    clear h o q; grind
  have b := τ.injective.ne n
  --> b : τ j ≠ τ i
  have c := a j (.inr rfl)
  --> c : τ j = σ i ∨ τ j = σ j
  clear h o
  rcases a i (.inl rfl) with d | d
  --> d : τ i = σ i
  · apply q.1; ext1 k; grind
  --> d : τ i = σ j
  · apply q.2; ext1 k; simp only [Perm.mul_apply, swap_apply_def]; /-> k : Fin N  ⊢ τ k = σ (if k = i then j else if k = j then i else k) -/ grind
end
lemma mlc (u v : S) : ml u v = ml v u := by ext; /-> x✝ : Space  ⊢ ((ml u) v) x✝ = ((ml v) u) x✝ -/ simp [mul_comm]
lemma slater {t E : ℝ} (u w : S) (we : ∀ x y, w (x-y) = w (y-x))
    (h : ∀ f, M.IsState f → E ≤ t*∑ i, Ti i f + ∫ x, (∑ i, (u (x i)+∑ j ∈ Iio i, w (x i-x j)))*f x^2)
    (χ : Fin 11 → S) (orn : ∀ a b, ip (χ a) (χ b) = if a = b then 1 else 0) :
    (∃ g, M.IsState g) ∧ E ≤ 2*t*∑ a, KE (χ a)+2*∑ a, ip (ml u (χ a)) (χ a)+∑ a, ∑ b, (2*WW w (ml (χ a) (χ a)) (ml (χ b) (χ b))-WW w (ml (χ a) (χ b)) (ml (χ a) (χ b))) := by
  let sp (i : Fin 22) := i.1 < 11
  let φ (i : Fin 22) := χ ⟨i%11, by omega⟩
  have o (a b) (e : sp a ↔ sp b) : ip (φ a) (φ b) = if a = b then 1 else 0 := by
    simp only [φ, orn, sp, Fin.ext_iff] at e ⊢; /-> e : ↑a < 11 ↔ ↑b < 11  ⊢ (if ↑a % 11 = ↑b % 11 then 1 else 0) = if ↑a = ↑b then 1 else 0 -/ exact if_congr (by omega) rfl rfl
  let f := Sl sp fun _ => φ
  have s : Sm f := ContDiff.sum fun σ _ => contDiff_const.mul (contDiff_prod fun k _ => ((φ _).smooth ⊤).comp (by fun_prop))
  have p : Pauli 11 f := fun i j n e x => by
    --> i j : Fin 22;  n : i ≠ j;  e : ↑i < 11 ↔ ↑j < 11;  x : Fin 22 → Space
    --> ⊢ f (x ∘ ⇑(Equiv.swap i j)) = -f x
    simp only [f, Sl, ← sum_neg_distrib]
    --> ⊢ ∑ σ, sg sp σ * ∏ k, (φ (σ k)) ((x ∘ ⇑(Equiv.swap i j)) k) = ∑ x_1, -(sg sp x_1 * ∏ k, (φ (x_1 k)) (x k))
    rw [← Equiv.sum_comp (Equiv.mulRight (Equiv.swap i j))]
    --> ⊢ ∑ i_1, sg sp ((Equiv.mulRight (Equiv.swap i j)) i_1) * ∏ k, (φ (((Equiv.mulRight (Equiv.swap i j)) i_1) k)) ((x ∘ ⇑(Equiv.swap i j)) k) = …
    refine sum_congr rfl fun σ _ => ?_
    --> σ : Equiv.Perm (Fin 22);  x✝ : σ ∈ univ
    --> ⊢ sg sp ((Equiv.mulRight (Equiv.swap i j)) σ) * ∏ k, (φ (((Equiv.mulRight (Equiv.swap i j)) σ) k)) ((x ∘ ⇑(Equiv.swap i j)) k) = -(sg sp σ * ∏ k, (φ (σ k)) (x k))
    rw [Equiv.coe_mulRight, sgs (sp := sp) n e, neg_mul]
    --> ⊢ -(sg sp σ * ∏ k, (φ (((fun x => x * Equiv.swap i j) σ) k)) ((x ∘ ⇑(Equiv.swap i j)) k)) = -(sg sp σ * ∏ k, (φ (σ k)) (x k))
    exact congrArg (fun z => -(sg sp σ*z)) (Equiv.prod_comp (Equiv.swap i j) fun k => φ (σ k) (x k))
  have u1 (i T x) : Sl sp (up1 φ i T) x = ∑ σ, sg sp σ*(T (φ (σ i)) (x i)*∏ k ∈ univ.erase i, φ (σ k) (x k)) := by
    refine sum_congr rfl fun σ _ => ?_
    --> σ : Equiv.Perm (Fin 22);  x✝ : σ ∈ univ  ⊢ sg sp σ * ∏ k, (up1 φ i T k (σ k)) (x k) = …
    rw [← mul_prod_erase _ _ (mem_univ i), prod_congr rfl (g := fun k => φ (σ k) (x k)) fun k hk => by simp [up1, ne_of_mem_erase hk]]; /-> ⊢ sg sp σ * ((up1 φ i T i (σ i)) (x i) * ∏ k ∈ univ.erase i, (φ (σ k)) (x k)) = … -/ simp [up1]
  have u0 (i) : Sl sp (up1 φ i id) = f := by unfold up1; /-> ⊢ (Sl sp fun k a => if k = i then id (φ a) else φ a) = f -/ simp [f]
  have d (i k) : D i k f = Sl sp (up1 φ i (pd k)) := by
    ext x; refine (Dl s i k x).unique ?_
    --> x : Cf  ⊢ HasDerivAt (fun t => f (x + t • ev i k)) (Sl sp (up1 φ i ⇑(pd k)) x) 0
    rw [← u0 i]; simp only [u1]
    --> ⊢ HasDerivAt (fun t => ∑ σ, sg sp σ * ((id (φ (σ i))) ((x + t • ev i k) i) * ∏ k_1 ∈ univ.erase i, (φ (σ k_1)) ((x + t • ev i k) k_1))) (∑ σ, sg sp σ * (((pd k) (φ (σ i))) (x i) * ∏ k ∈ univ.erase i, (φ (σ k)) (x k))) 0
    refine HasDerivAt.fun_sum fun σ _ => .const_mul _ ?_
    --> σ : Equiv.Perm (Fin 22);  x✝ : σ ∈ univ
    --> ⊢ HasDerivAt (fun t => (id (φ (σ i))) ((x + t • ev i k) i) * …) … 0
    refine (HasDerivAt.mul_const (((φ (σ i)).hasFDerivAt (x i)).hasLineDerivAt (ee k)) _).congr_of_eventuallyEq (.of_forall fun t => ?_)
    --> h : ∀ (f : (Fin 22 → Space) → ℝ), M.IsState f → E ≤ t✝ * ∑ i, Ti i f + …
    --> ⊢ … t = (fun y => (φ (σ i)) (x i + y • ee k) * ∏ k ∈ univ.erase i, (φ (σ k)) (x k)) t
    refine congrArg₂ (·*·) (by simp [ev, ee]) (prod_congr rfl fun j hj => by simp [ev, ne_of_mem_erase hj])
  obtain ⟨Z,hZ⟩ : ∃ Z, ∑ σ, sg sp σ^2 = Z := ⟨_,rfl⟩
  have Z0 : 0 < Z := hZ ▸ sum_pos' (fun _ _ => sq_nonneg _) ⟨1, mem_univ _, by simp [sg]⟩
  have n : ∫ x, f x^2 = Z := by simpa [u0, o, ← sq, hZ] using (Sl1 o 0 id id).2
  have av (g : Fin 22 → ℝ) : ∑ i, ∑ σ, sg sp σ^2*g (σ i) = Z*∑ a, g a := by
    rw [sum_comm]; /-> ⊢ ∑ y, ∑ x, sg sp y ^ 2 * g (y x) = Z * ∑ a, g a -/ simp only [← mul_sum, Equiv.sum_comp _ g, ← sum_mul, hZ]
  have T : ∑ i, Ti i f = Z*∑ a, KE (φ a) := by
    rw [← av]; refine sum_congr rfl fun i _ => ?_
    --> i : Fin 22;  x✝ : i ∈ univ  ⊢ Ti i f = ∑ σ, sg sp σ ^ 2 * KE (φ (σ i))
    simp only [Ti, d, sq (Sl _ _ _)]
    --> ⊢ ∫ (x : Cf), ∑ x_1, Sl sp (up1 φ i ⇑(pd x_1)) x * Sl sp (up1 φ i ⇑(pd x_1)) x = ∑ σ, sg sp σ ^ 2 * KE (φ (σ i))
    rw [(HI.sum univ fun k _ => Sl1 o i (pd k) (pd k)).2, sum_comm]; /-> ⊢ ∑ y, ∑ x, sg sp y ^ 2 * (ip ((pd x) (φ (y i)))) ((pd x) (φ (y i))) = ∑ σ, sg sp σ ^ 2 * KE (φ (σ i)) -/ simp only [KE, mul_sum]
  let K (a b) := WW w (ml (φ a) (φ a)) (ml (φ b) (φ b)) - if (sp a ↔ sp b) then WW w (ml (φ a) (φ b)) (ml (φ b) (φ a)) else 0
  have ws (f g) : WW w f g = WW w g f := by
    rw [WWd, ← integral_prod_swap, WWd]; congr 1; ext x; simp only [Prod.swap, we x.1]; /-> x : Space × Space  ⊢ g x.2 * f x.1 * w (x.2 - x.1) = f x.1 * g x.2 * w (x.2 - x.1) -/ ring
  have W : HI (fun x => (∑ i, (u (x i)+∑ j ∈ Iio i, w (x i-x j)))*f x^2) (Z*∑ a, ip (ml u (φ a)) (φ a)+Z*((∑ a, ∑ b, K a b)/2)) := by
    refine (HI.sum univ fun i _ => (Sl1 o i (ml u) id).add (HI.sum (Iio i) fun j hj => SlW o (mem_Iio.1 hj).ne w)).cg (fun x => ?_) ?_
    --> x : Fin 22 → Space
    --> ⊢ … = ∑ i, (Sl sp (up1 φ i ⇑(ml u)) x * Sl sp (up1 φ i id) x + ∑ i_1 < i, w (x i - x i_1) * (Sl sp (fun x => φ) x * Sl sp (fun x => φ) x))
    · rw [sum_mul]; refine sum_congr rfl fun i _ => ?_
      --> i : Fin 22;  x✝ : i ∈ univ  ⊢ (u (x i) + ∑ j < i, w (x i - x j)) * f x ^ 2 = … + …
      have : Sl sp (up1 φ i (ml u)) x = u (x i)*Sl sp (up1 φ i id) x := by simp only [u1, mul_sum, ml_ap, id]; /-> ⊢ ∑ σ, sg sp σ * (u (x i) * (φ (σ i)) (x i) * ∏ k ∈ univ.erase i, (φ (σ k)) (x k)) = ∑ i_1, u (x i) * (sg sp i_1 * ((φ (i_1 i)) (x i) * ∏ k ∈ univ.erase i, (φ (i_1 k)) (x k))) -/ exact sum_congr rfl fun _ _ => by ring
      rw [this, u0, ← sum_mul]; simp only [f]; /-> ⊢ (u (x i) + ∑ j < i, w (x i - x j)) * Sl sp (fun x => φ) x ^ 2 = u (x i) * Sl sp (fun x => φ) x * Sl sp (fun x => φ) x + (∑ j < i, w (x i - x j)) * … -/ ring
    --> ⊢ Z * ∑ a, (ip ((ml u) (φ a))) (φ a) + Z * ((∑ a, ∑ b, K a b) / 2) = ∑ i, (∑ σ, sg sp σ ^ 2 * (ip ((ml u) (φ (σ i)))) (id (φ (σ i))) + ∑ i_1 < i, ∑ σ, sg sp σ ^ 2 * (((WW w) ((ml (φ (σ i))) (φ (σ i)))) ((ml (φ (σ i_1))) (φ (σ i_1))) - if sp (σ i) ↔ sp (σ i_1) then ((WW w) ((ml (φ (σ i))) (φ (σ i_1)))) ((ml (φ (σ i_1))) (φ (σ i))) else 0))
    · rw [sum_add_distrib, ← av]; refine congrArg₂ (·+·) rfl ?_
      --> ⊢ Z * ((∑ a, ∑ b, K a b) / 2) = ∑ x, ∑ i < x, ∑ σ, sg sp σ ^ 2 * (((WW w) ((ml (φ (σ x))) (φ (σ x)))) ((ml (φ (σ i))) (φ (σ i))) - if sp (σ x) ↔ sp (σ i) then ((WW w) ((ml (φ (σ x))) (φ (σ i)))) ((ml (φ (σ i))) (φ (σ x))) else 0)
      rw [← hZ, sum_mul]; simp only [sum_comm (s := Iio _)]; rw [sum_comm (t := (univ : Finset (Equiv.Perm _)))]
      --> ⊢ ∑ i, sg sp i ^ 2 * ((∑ a, ∑ b, K a b) / 2) = ∑ y, ∑ x, ∑ x_1 < x, sg sp y ^ 2 * (((WW w) ((ml (φ (y x))) (φ (y x)))) ((ml (φ (y x_1))) (φ (y x_1))) - if sp (y x) ↔ sp (y x_1) then ((WW w) ((ml (φ (y x))) (φ (y x_1)))) ((ml (φ (y x_1))) (φ (y x))) else 0)
      refine sum_congr rfl fun σ _ => ?_
      --> σ : Equiv.Perm (Fin 22);  x✝ : σ ∈ univ
      --> ⊢ sg sp σ ^ 2 * ((∑ a, ∑ b, K a b) / 2) = ∑ x, ∑ x_1 < x, sg sp σ ^ 2 * (((WW w) ((ml (φ (σ x))) (φ (σ x)))) ((ml (φ (σ x_1))) (φ (σ x_1))) - if sp (σ x) ↔ sp (σ x_1) then ((WW w) ((ml (φ (σ x))) (φ (σ x_1)))) ((ml (φ (σ x_1))) (φ (σ x))) else 0)
      have := tri (fun a b => K (σ a) (σ b)) fun a b => by simp only [K]; rw [ws, ws (ml (φ (σ a)) (φ (σ b)))]; /-> a b : Fin 22  ⊢ (((WW w) ((ml (φ (σ b))) (φ (σ b)))) ((ml (φ (σ a))) (φ (σ a))) - if sp (σ a) ↔ sp (σ b) then ((WW w) ((ml (φ (σ b))) (φ (σ a)))) ((ml (φ (σ a))) (φ (σ b))) else 0) = ((WW w) ((ml (φ (σ b))) (φ (σ b)))) ((ml (φ (σ a))) (φ (σ a))) - if sp (σ b) ↔ sp (σ a) then ((WW w) ((ml (φ (σ b))) (φ (σ a)))) ((ml (φ (σ a))) (φ (σ b))) else 0 -/ simp only [iff_comm]
      --> this : ∑ i, ∑ j, K (σ i) (σ j) = 2 * ∑ i, ∑ j < i, K (σ i) (σ j) + ∑ i, K (σ i) (σ i)
      have z (a) : K a a = 0 := by simp [K]
      simp only [Equiv.sum_comp σ (K _), Equiv.sum_comp σ fun a => ∑ b, K a b, z, sum_const_zero] at this
      --> this : ∑ i, ∑ b, K i b = 2 * ∑ i, ∑ j < i, K (σ i) (σ j) + 0
      rw [this]; simp only [← mul_sum, K]; /-> ⊢ sg sp σ ^ 2 * ((2 * ∑ x, ∑ x_1 < x, … + 0) / 2) = sg sp σ ^ 2 * ∑ i, ∑ i_1 < i, (((WW w) ((ml (φ (σ i))) (φ (σ i)))) ((ml (φ (σ i_1))) (φ (σ i_1))) - if sp (σ i) ↔ sp (σ i_1) then ((WW w) ((ml (φ (σ i))) (φ (σ i_1)))) ((ml (φ (σ i_1))) (φ (σ i))) else 0) -/ ring
  obtain ⟨A,a⟩ := sbd u
  --> A : ℝ;  a : ∀ (x : Space), |u x| ≤ A
  obtain ⟨B,b⟩ := sbd w
  --> B : ℝ;  b : ∀ (x : Space), |w x| ≤ B
  obtain ⟨ex,l⟩ := cutoff (by fun_prop) ⟨∑ i : Fin 22, (A+∑ j ∈ Iio i, B), fun x => (abs_sum_le_sum_abs _ _).trans (sum_le_sum fun i _ => (abs_add_le _ _).trans (add_le_add (a _) ((abs_sum_le_sum_abs _ _).trans (sum_le_sum fun _ _ => b _))))⟩ h s p (SlN _) (fun i k => d i k ▸ SlN _) (n ▸ Z0)
  --> ex : ∃ g, M.IsState g
  --> l : E * ∫ (x : Cf), f x ^ 2 ≤ t * ∑ i, Ti i f + ∫ (x : Cf), (∑ i, (u (x i) + ∑ i_1 < i, w (x i - x i_1))) * f x ^ 2
  refine ⟨ex, le_of_mul_le_mul_right ?_ Z0⟩
  --> ⊢ E * Z ≤ (… + …) * Z
  rw [n, T, W.2] at l
  --> l : E * Z ≤ t * (Z * ∑ a, KE (φ a)) + (Z * ∑ a, (ip ((ml u) (φ a))) (φ a) + Z * ((∑ a, ∑ b, K a b) / 2))
  have sm (g : Fin 22 → ℝ) := Fin.sum_univ_add (a := 11) (b := 11) g
  --> sm : ∀ (g : Fin 22 → ℝ), ∑ i, g i = ∑ i, g (Fin.castAdd 11 i) + ∑ i, g (Fin.natAdd 11 i)
  have a1 (i : Fin 11) : φ (Fin.castAdd 11 i) = χ i := congrArg χ (by ext; /-> i : Fin 11  ⊢ ↑⟨↑(Fin.castAdd 11 i) % 11, ⋯⟩ = ↑i -/ simp)
  have a2 (i : Fin 11) : φ (Fin.natAdd 11 i) = χ i := congrArg χ (by ext; /-> i : Fin 11  ⊢ ↑⟨↑(Fin.natAdd 11 i) % 11, ⋯⟩ = ↑i -/ simp)
  have a3 (i : Fin 11) : sp (Fin.castAdd 11 i) := i.2
  have a4 (i : Fin 11) : ¬sp (Fin.natAdd 11 i) := by simp [sp]
  have a5 (a b) : WW w (ml (χ a) (χ b)) (ml (χ b) (χ a)) = WW w (ml (χ a) (χ b)) (ml (χ a) (χ b)) := by rw [mlc (χ b)]
  have a6 (a b) : K a b = WW w (ml (φ a) (φ a)) (ml (φ b) (φ b)) - if (sp a ↔ sp b) then WW w (ml (φ a) (φ b)) (ml (φ a) (φ b)) else 0 := by simp only [K]; /-> ⊢ (… - if sp a ↔ sp b then ((WW w) ((ml (φ a)) (φ b))) ((ml (φ b)) (φ a)) else 0) = ((WW w) ((ml (φ a)) (φ a))) ((ml (φ b)) (φ b)) - … -/ rw [mlc (φ b) (φ a)]
  simp only [sm, a6, a1, a2, a3, a4, iff_self, iff_true, true_iff, if_true, if_false, sub_zero, sum_add_distrib, sum_sub_distrib, ← mul_sum, sum_const_zero] at l ⊢
  --> ⊢ E * Z ≤ (… + (2 * ∑ i, ∑ i_1, ((WW w) ((ml (χ i)) (χ i))) ((ml (χ i_1)) (χ i_1)) - ∑ x, ∑ x_1, ((WW w) ((ml (χ x)) (χ x_1))) ((ml (χ x)) (χ x_1)))) * Z
  linarith
end Q
end
noncomputable section
open MeasureTheory Finset Function Real SchwartzMap
set_option maxHeartbeats 400000
namespace Q
open Numerics
lemma A0 (k d) : 0 < Aa k d := exp_pos _
lemma GnG : Gn = G := rfl
def pg (k : ℕ) : S := gs (fun d => Aa k d) (fun d => Cc k d)
lemma pga (k x) : pg k x = ∏ d : Fin 3, G (Aa k d) (Cc k d) (x d) := gsa (fun _ => A0 _ _) _ _
def fr (o n : ℕ) : S := ∑ k ∈ range n, Wt (o+k)•pg (o+k)
def fn (f) := fr (off f) (ln f)
lemma fra (o n x) : fr o n x = ∑ k ∈ range n, Wt (o+k)*pg (o+k) x := by simp [fr]
lemma J3f (k l) : J3 k l = ip (pg k) (pg l) := by
  rw [J3, sqrt_prod, exp_sum, ← prod_mul_distrib, prod_range, pg, pg, ipg (fun _ => A0 _ _) (fun _ => A0 _ _)]; /-> ⊢ ∏ i, rexp (-(Aa k ↑i * Aa l ↑i / (Aa k ↑i + Aa l ↑i)) * (Cc l ↑i - Cc k ↑i) ^ 2) * √(PI / (Aa k ↑i + Aa l ↑i)) = ∏ d, I2 (Aa k ↑d) (Cc k ↑d) (Aa l ↑d) (Cc l ↑d) -/ rfl
  --> ⊢ ∀ i ∈ range 3, 0 ≤ PI / (Aa k i + Aa l i)
  exact fun d _ => (div_pos pi_pos (add_pos (A0 ..) (A0 ..))).le
lemma ovf (f g) : ov f g = ip (fn f) (fn g) := by
  simp only [fn, fr, bss, ov, J3f]
def qq (m) := fn (14+m)
lemma SQf (i j) : SQ i j = ip (qq i) (qq j) := by
  unfold SQ; split_ifs with h
  --> h : i ≤ j  ⊢ SU i j = (ip (qq i)) (qq j)
  · rw [SU, if_pos h, ovf]; /-> ⊢ (ip (fn (14 + i))) (fn (14 + j)) = (ip (qq i)) (qq j) -/ rfl
  --> h : ¬i ≤ j  ⊢ SU j i = (ip (qq i)) (qq j)
  · rw [SU, if_pos (not_le.1 h).le, ovf, ips]; rfl
def QE (A B E x : ℝ) := exp (-A*x^2+2*B*x-E)
lemma QG (a c x) : G a c x = QE a (a*c) (a*c*c) x := by unfold G QE; congr 1; /-> ⊢ -a * (x - c) ^ 2 = -a * x ^ 2 + 2 * (a * c) * x - a * c * c -/ ring
lemma QQ (A B E a b e x) : QE (A+a) (B+b) (E+e) x = QE A B E x*QE a b e x := by simp only [QE, ← exp_add]; congr 1; /-> ⊢ -(A + a) * x ^ 2 + 2 * (B + b) * x - (E + e) = -A * x ^ 2 + 2 * B * x - E + (-a * x ^ 2 + 2 * b * x - e) -/ ring
@[simp] lemma DG0 (a c x) : DG 0 a c x = G a c x := by simp [DG]
lemma M1I {a b A : ℝ} (ha : 0 < a) (hb : 0 < b) (hA : 0 ≤ A) (e f : ℕ) (c d B E) :
    HI (fun x => QE A B E x*DG e a c x*DG f b d x) (M1 e a c f b d A B E) := by
  have p : 0 < A+a+b := by positivity
  let q := (B+a*c+b*d)/(A+a+b)
  refine ((PMI p q e a c f b d).mul (exp ((B+a*c+b*d)*q-E-a*c*c-b*d*d))).cg (fun x => ?_) ?_
  --> x : ℝ
  --> ⊢ … = rexp ((B + a * c + b * d) * q - E - a * c * c - b * d * d) * ((1 - ↑e + ↑e * (4 * a * a * (x - c) ^ 2 - 2 * a)) * (1 - ↑f + ↑f * (4 * b * b * (x - d) ^ 2 - 2 * b)) * G (A + a + b) q x)
  · have : QE A B E x*G a c x*G b d x = exp ((B+a*c+b*d)*q-E-a*c*c-b*d*d)*G (A+a+b) q x := by
      simp only [QE, G, ← exp_add, q]; congr 1; field_simp; /-> ⊢ (x * (-(A * x) + 2 * B) - E + -(a * (x - c) ^ 2) + -(b * (x - d) ^ 2)) * (A + a + b) = (B + a * c + b * d) ^ 2 - E * (A + a + b) - a * c ^ 2 * (A + a + b) - b * d ^ 2 * (A + a + b) + -(x * (A + a + b) - (B + a * c + b * d)) ^ 2 -/ ring
    unfold DG; /-> ⊢ QE A B E x * (… * G a c x) * (… * G b d x) = rexp ((B + a * c + b * d) * q - E - a * c * c - b * d * d) * ((1 - ↑e + ↑e * (4 * a * a * (x - c) ^ 2 - 2 * a)) * (1 - ↑f + ↑f * (4 * b * b * (x - d) ^ 2 - 2 * b)) * G (A + a + b) q x) -/ linear_combination (1-e+e*(4*a*a*(x-c)^2-2*a))*(1-f+f*(4*b*b*(x-d)^2-2*b))*this
  --> ⊢ M1 e a c f b d A B E = rexp ((B + a * c + b * d) * q - E - a * c * c - b * d * d) * (PM (↑e) a (q - c) (↑f) b (q - d) (1 / (2 * (A + a + b))) * √(π / (A + a + b)))
  · simp only [M1, show PMn = PM from rfl, PI, q]; split_ifs with h
    --> h : e = 0 ∧ f = 0
    --> ⊢ rexp ((B + a * c + b * d) * ((B + a * c + b * d) / (A + a + b)) - E - a * c * c - b * d * d) * √(π / (A + a + b)) = rexp ((B + a * c + b * d) * ((B + a * c + b * d) / (A + a + b)) - E - a * c * c - b * d * d) * (PM (↑e) a ((B + a * c + b * d) / (A + a + b) - c) (↑f) b ((B + a * c + b * d) / (A + a + b) - d) (1 / (2 * (A + a + b))) * √(π / (A + a + b)))
    · simp [h, PM]
    --> h : ¬(e = 0 ∧ f = 0)  ⊢ (long)
    · ring
lemma ipp {u v : S} {f : Fin 3 → ℝ → ℝ} {r : ℕ → ℝ} (h : ∀ d : Fin 3, HI (f d) (r d)) (e : ∀ x, u x*v x = ∏ d, f d (x d)) :
    ip u v = ∏ d ∈ range 3, r d := by rw [prod_range]; /-> ⊢ (ip u) v = ∏ i, r ↑i -/ exact ((HI.p3 h).cg e).2
lemma o3f (f g h) : o3 f g h = ip (ml (fn f) (fn g)) (fn h) := by
  have t (i k l) : ip (ml (pg i) (pg k)) (pg l) = ∏ d ∈ range 3, M3 (Aa k d) (Cc k d) (Aa l d) (Cc l d) (Aa i d) (Cc i d) :=
    ipp (fun d => M1I (A0 ..) (A0 ..) (A0 ..).le ..) fun x => by simp [pga, ← QG, prod_mul_distrib]
  simp only [o3, ← t]
  --> ⊢ ∑ x ∈ range (ln h), Wt (off h + x) * ∑ x_1 ∈ range (ln g), Wt (off g + x_1) * ∑ x_2 ∈ range (ln f), Wt (off f + x_2) * (ip ((ml (pg (off f + x_2))) (pg (off g + x_1)))) (pg (off h + x)) = (ip ((ml (fn f)) (fn g))) (fn h)
  conv_rhs => enter [2]; rw [fn, fr]
  --> ⊢ … = (ip ((ml (fn f)) (fn g))) (∑ k ∈ range (ln h), Wt (off h + k) • pg (off h + k))
  simp only [map_sum, map_smul]; congr! 2
  --> a✝ : x✝ ∈ range (ln h)
  --> ⊢ ∑ x ∈ range (ln g), Wt (off g + x) * ∑ x_1 ∈ range (ln f), Wt (off f + x_1) * (ip ((ml (pg (off f + x_1))) (pg (off g + x)))) (pg (off h + x✝)) = (ip ((ml (fn f)) (fn g))) (pg (off h + x✝))
  rw [fn.eq_1 g, fr]
  --> ⊢ … = (ip ((ml (fn f)) (∑ k ∈ range (ln g), Wt (off g + k) • pg (off g + k)))) (pg (off h + x✝))
  simp only [map_sum, map_smul, LinearMap.sum_apply, LinearMap.smul_apply, smul_eq_mul]; congr! 3
  --> a✝¹ : x✝¹ ∈ range (ln h);  a✝ : x✝ ∈ range (ln g)
  --> ⊢ ∑ x ∈ range (ln f), Wt (off f + x) * (ip ((ml (pg (off f + x))) (pg (off g + x✝)))) (pg (off h + x✝¹)) = (ip ((ml (fn f)) (pg (off g + x✝)))) (pg (off h + x✝¹))
  simp [fn, fr]
lemma o4f (f g) : o4 f g = ip (ml (fn f) (fn g)) (ml (fn f) (fn g)) := by
  have t (i j k l) : ip (ml (pg i) (pg k)) (ml (pg j) (pg l)) = t4 i j k l :=
    ipp (fun d => M1I (A0 ..) (A0 ..) (add_pos (A0 ..) (A0 ..)).le ..) fun x => by simp [pga, QQ, ← QG, prod_mul_distrib]; ring
  simp only [o4, ← t]
  --> ⊢ ∑ x ∈ range (ln g), Wt (off g + x) * ∑ x_1 ∈ range (ln f), Wt (off f + x_1) * ∑ x_2 ∈ range (ln g), Wt (off g + x_2) * ∑ x_3 ∈ range (ln f), Wt (off f + x_3) * (ip ((ml (pg (off f + x_3))) (pg (off g + x_2)))) ((ml (pg (off f + x_1))) (pg (off g + x))) = …
  simp [fn, fr]
lemma ivt (p : ℕ → ℝ) (n) (x) : x < p 0 ∨ p n ≤ x ∨ ∃ i < n, p i ≤ x ∧ x < p (i+1) := by
  induction n with
  --> ⊢ x < p 0 ∨ p 0 ≤ x ∨ ∃ i < 0, p i ≤ x ∧ x < p (i + 1)
  | zero => grind
  | succ n h =>
    --> h : x < p 0 ∨ p n ≤ x ∨ ∃ i < n, p i ≤ x ∧ x < p (i + 1)
    --> ⊢ x < p 0 ∨ p (n + 1) ≤ x ∨ ∃ i < n + 1, p i ≤ x ∧ x < p (i + 1)
    rcases h with h | h | ⟨i,a,b⟩
    --> h : x < p 0
    · exact .inl h
    --> h : p n ≤ x
    · exact .inr ((le_or_gt _ _).imp_right fun k => ⟨n, by omega, h, k⟩)
    --> i : ℕ;  a : i < n;  b : p i ≤ x ∧ x < p (i + 1)
    · exact .inr (.inr ⟨i, by omega, b⟩)
lemma rad0 (f r) : 0 ≤ rad f r := by unfold rad; /-> ⊢ 0 ≤ ∑ k ∈ range (ln f), |Wt (off f + k)| * rexp (-Aa (off f + k) 0 * r ^ 2) -/ positivity
lemma radm (f) {r s} (a : 0 ≤ r) (b : r ≤ s) : rad f s ≤ rad f r := by
  unfold rad; simp only [neg_mul]; gcongr; /-> x : ℕ;  a✝ : x ∈ range (ln f)  ⊢ 0 ≤ Aa (off f + x) 0 -/ exact (A0 ..).le
lemma rp0 (f i) : 0 < rp f i := exp_pos _
lemma Z0 (n) : 0 < Zn n := by unfold Zn; /-> ⊢ 0 < ↑(if n = 0 then 5 else if n = 1 then 7 else if n = 2 then 6 else 1) -/ split_ifs <;> norm_num
lemma cUp (F : Facts) {f} (h : f < 7 ∨ f = 11) : 0 ≤ ep f ∧ ∀ r > 0, Zn f/r ≤ c0 f+rad f r+ep f/r^2 := by
  obtain ⟨a,b,c,d,e⟩ := (F.1 f (by omega)).resolve_left (not_not.2 h)
  --> a : 0 ≤ ep f;  b : 0 ≤ c0 f;  c : Zn f * rp f 0 ≤ ep f;  d : Zn f ≤ c0 f * rp f (rn f)
  --> e : ∀ i < rn f, Zn f / rp f i ≤ c0 f + rad f (rp f (i + 1)) + ep f / rp f (i + 1) ^ 2
  refine ⟨a, fun r r0 => ?_⟩
  --> r : ℝ;  r0 : r > 0
  have := rad0 f r; have := Z0 f
  --> this✝ : 0 ≤ rad f r;  this : 0 < Zn f
  rcases ivt (rp f) (rn f) r with k | k | ⟨i,n,k,l⟩
  --> k : r < rp f 0
  · have : Zn f/r ≤ ep f/r^2 := by field_simp; /-> ⊢ Zn f * r ≤ ep f -/ nlinarith
    linarith
  --> k : rp f (rn f) ≤ r
  · have : Zn f/r ≤ c0 f := by rw [div_le_iff₀ r0]; /-> ⊢ Zn f ≤ c0 f * r -/ nlinarith
    have : 0 ≤ ep f/r^2 := by positivity
    linarith
  --> i : ℕ;  n : i < rn f;  k : rp f i ≤ r;  l : r < rp f (i + 1)
  · have := rp0 f i; have := radm f r0.le l.le
    --> this✝ : 0 < rp f i;  this : rad f (rp f (i + 1)) ≤ rad f r
    refine le_trans ?_ ((e i n).trans ?_) <;> gcongr
lemma cLo (F : Facts) {f} (h : f = 10 ∨ f = 12) {r} (r0 : 0 < r) : rad f r ≤ 1/r := by
  obtain ⟨a,b,e⟩ := (F.2.1 f (by omega)).resolve_left (not_not.2 h)
  --> a : rad f 0 * rp f 0 ≤ 1;  b : ∑ k ∈ range (ln f), |Wt (off f + k)| / Aa (off f + k) 0 ≤ rp f (rn f)
  --> e : ∀ i < rn f, rad f (rp f i) * rp f (i + 1) ≤ 1
  rw [le_div_iff₀ r0]
  --> ⊢ rad f r * r ≤ 1
  rcases ivt (rp f) (rn f) r with k | k | ⟨i,n,k,l⟩
  --> k : r < rp f 0
  · exact (mul_le_mul (radm f le_rfl r0.le) k.le r0.le (rad0 ..)).trans a
  --> k : rp f (rn f) ≤ r
  · have : rad f r*r^2 ≤ r := by
      refine le_trans ?_ (b.trans k); rw [rad, sum_mul]; refine sum_le_sum fun j _ => ?_
      --> j : ℕ;  x✝ : j ∈ range (ln f)
      --> ⊢ |Wt (off f + j)| * rexp (-Aa (off f + j) 0 * r ^ 2) * r ^ 2 ≤ |Wt (off f + j)| / Aa (off f + j) 0
      rw [le_div_iff₀ (A0 ..), mul_assoc, mul_assoc]; refine mul_le_of_le_one_right (abs_nonneg _) ?_
      --> ⊢ rexp (-Aa (off f + j) 0 * r ^ 2) * (r ^ 2 * Aa (off f + j) 0) ≤ 1
      rw [neg_mul, exp_neg, inv_mul_le_iff₀ (exp_pos _)]; /-> ⊢ r ^ 2 * Aa (off f + j) 0 ≤ rexp (Aa (off f + j) 0 * r ^ 2) * 1 -/ linarith [add_one_le_exp (Aa (off f+j) 0*r^2)]
    nlinarith
  --> i : ℕ;  n : i < rn f;  k : rp f i ≤ r;  l : r < rp f (i + 1)
  · exact (mul_le_mul (radm f (rp0 ..).le k) l.le r0.le (rad0 ..)).trans (e i n)
lemma cHe (F : Facts) (r) (r0 : 0 ≤ r) : 1 ≤ (c0 13+rad 13 r)*(ta*r^2+ka) := by
  obtain ⟨a,b,c,d,e,f⟩ := F.2.2.1
  --> a : 0 < ta;  b : 0 < ka;  c : 0 ≤ c0 13;  d : 1 ≤ (c0 13 + rad 13 (rp 13 0)) * ka
  --> e : 1 ≤ c0 13 * (ta * rp 13 (rn 13) ^ 2 + ka)
  --> f : ∀ i < rn 13, 1 ≤ (c0 13 + rad 13 (rp 13 (i + 1))) * (ta * rp 13 i ^ 2 + ka)
  have := rad0 13 r
  --> this : 0 ≤ rad 13 r
  rcases ivt (rp 13) (rn 13) r with k | k | ⟨i,n,k,l⟩
  --> k : r < rp 13 0
  · have := radm 13 r0 k.le; refine d.trans ?_; gcongr; simp; /-> this : rad 13 (rp 13 0) ≤ rad 13 r  ⊢ 0 ≤ ta * r ^ 2 -/ positivity
  --> k : rp 13 (rn 13) ≤ r
  · have := rp0 13 (rn 13); refine e.trans ?_; gcongr; /-> this : 0 < rp 13 (rn 13)  ⊢ c0 13 ≤ c0 13 + rad 13 r -/ linarith
  --> i : ℕ;  n : i < rn 13;  k : rp 13 i ≤ r;  l : r < rp 13 (i + 1)
  · have := rp0 13 i; have := radm 13 r0 l.le; refine (f i n).trans ?_; /-> this✝ : 0 < rp 13 i;  this : rad 13 (rp 13 (i + 1)) ≤ rad 13 r  ⊢ (c0 13 + rad 13 (rp 13 (i + 1))) * (ta * rp 13 i ^ 2 + ka) ≤ (c0 13 + rad 13 r) * (ta * r ^ 2 + ka) -/ gcongr
lemma cl0 (a c x y) : 0 ≤ cl a c x y := by
  simp only [cl]; split_ifs with h
  --> h : -16.1 < -a * (x - c) ^ 2 + -a * (y - c) ^ 2 ∧ |-a * (x - c) ^ 2 - -a * (y - c) ^ 2| < 1.999
  --> ⊢ 0 ≤ rexp ((-a * (x - c) ^ 2 + -a * (y - c) ^ 2) / 2) * (1 + (-a * (x - c) ^ 2 - -a * (y - c) ^ 2) / 2)
  · exact mul_nonneg (exp_pos _).le (by linarith [(abs_lt.1 h.2).1])
  --> h : ¬(-16.1 < -a * (x - c) ^ 2 + -a * (y - c) ^ 2 ∧ |-a * (x - c) ^ 2 - -a * (y - c) ^ 2| < 1.999)
  --> ⊢ 0 ≤ 0
  · rfl
lemma clb {a t : ℝ} (a0 : 0 < a) (t0 : 0 ≤ t) (t1 : 0 ≤ 1-t) (c x y) : (1-t)*cl a c x y+t*cl a c y x ≤ G a c ((1-t)*x+t*y) := by
  simp only [cl, add_comm (-a*(y-c)^2), abs_sub_comm (-a*(y-c)^2)]
  split_ifs
  --> h✝ : -16.1 < -a * (x - c) ^ 2 + -a * (y - c) ^ 2 ∧ |-a * (x - c) ^ 2 - -a * (y - c) ^ 2| < 1.999
  --> ⊢ (1 - t) * (rexp ((-a * (x - c) ^ 2 + -a * (y - c) ^ 2) / 2) * (1 + (-a * (x - c) ^ 2 - -a * (y - c) ^ 2) / 2)) + t * (rexp ((-a * (x - c) ^ 2 + -a * (y - c) ^ 2) / 2) * (1 + (-a * (y - c) ^ 2 - -a * (x - c) ^ 2) / 2)) ≤ G a c ((1 - t) * x + t * y)
  · have l : (1-t)*(-a*(x-c)^2)+t*(-a*(y-c)^2) ≤ -a*((1-t)*x+t*y-c)^2 := by linarith [show 0 ≤ a*t*(1-t)*(x-y)^2 by positivity]
    unfold G; generalize -a*(x-c)^2 = u, -a*(y-c)^2 = v, -a*((1-t)*x+t*y-c)^2 = w at *
    --> u v w : ℝ;  h✝ : -16.1 < u + v ∧ |u - v| < 1.999;  l : (1 - t) * u + t * v ≤ w
    --> ⊢ (1 - t) * (rexp ((u + v) / 2) * (1 + (u - v) / 2)) + t * (rexp ((u + v) / 2) * (1 + (v - u) / 2)) ≤ rexp w
    have := add_one_le_exp (w-(u+v)/2)
    --> this : w - (u + v) / 2 + 1 ≤ rexp (w - (u + v) / 2)
    rw [exp_sub, le_div_iff₀ (exp_pos _)] at this
    --> this : (w - (u + v) / 2 + 1) * rexp ((u + v) / 2) ≤ rexp w
    linear_combination this+exp ((u+v)/2)*l
  --> h✝ : ¬(-16.1 < -a * (x - c) ^ 2 + -a * (y - c) ^ 2 ∧ |-a * (x - c) ^ 2 - -a * (y - c) ^ 2| < 1.999)
  --> ⊢ (1 - t) * 0 + t * 0 ≤ G a c ((1 - t) * x + t * y)
  · simpa using (G0 ..).le
lemma Gm {a c x y : ℝ} (a0 : 0 < a) (h : |y-c| ≤ |x-c|) : G a c x ≤ G a c y := exp_le_exp.2 (by nlinarith [sq_le_sq.2 h])
lemma cub {a t x y : ℝ} (a0 : 0 < a) (t0 : 0 ≤ t) (t1 : 0 ≤ 1-t) (c) (l : x ≤ y) : G a c ((1-t)*x+t*y) ≤ (1-t)*cu a c x y+t*cu a c y x := by
  simp only [cu, sub_sq_comm y x, GnG, min_eq_left l, min_eq_right l, max_eq_left l, max_eq_right l]
  --> ⊢ G a c ((1 - t) * x + t * y) ≤ ((1 - t) * if a * (x - y) ^ 2 < 1.001 then rexp (-a * (x - c) ^ 2 + a * (x - y) ^ 2 / 4) else G a c (max x (min y c))) + t * if a * (x - y) ^ 2 < 1.001 then rexp (-a * (y - c) ^ 2 + a * (x - y) ^ 2 / 4) else G a c (max x (min y c))
  split_ifs
  --> h✝ : a * (x - y) ^ 2 < 1.001  ⊢ G a c ((1 - t) * x + t * y) ≤ (1 - t) * … + t * …
  · refine le_trans (exp_le_exp.2 ?_) (convexOn_exp.2 trivial trivial t1 t0 (by ring))
    --> ⊢ -a * ((1 - t) * x + t * y - c) ^ 2 ≤ (1 - t) • … + t • …
    simp only [smul_eq_mul]; /-> ⊢ -a * ((1 - t) * x + t * y - c) ^ 2 ≤ (1 - t) * … + t * … -/ linarith [show 0 ≤ a*(t-1/2)^2*(x-y)^2 by positivity]
  --> h✝ : ¬a * (x - y) ^ 2 < 1.001
  --> ⊢ G a c ((1 - t) * x + t * y) ≤ (1 - t) * G a c (max x (min y c)) + t * G a c (max x (min y c))
  · rw [← add_mul, sub_add_cancel, one_mul]; apply Gm a0
    --> ⊢ |max x (min y c) - c| ≤ |(1 - t) * x + t * y - c|
    have : x ≤ (1-t)*x+t*y ∧ (1-t)*x+t*y ≤ y := by constructor <;> nlinarith
    generalize (1-t)*x+t*y = z at *; clear * - this; /-> z : ℝ;  this : x ≤ z ∧ z ≤ y  ⊢ |max x (min y c) - c| ≤ |z - c| -/ grind
lemma gv0 (t d i k) : 0 ≤ gv t d i k := by
  simp only [gv]; split_ifs <;> first | linarith | exact le_min (cl0 ..) (cl0 ..)
lemma if1 {p} [Decidable p] (h : (if p then 1 else 0) = 1) : p := by simpa using h
lemma cell (t d) (b : ∀ k < gl t, gx t d 0 ≤ Cc (go t+k) d ∧ Cc (go t+k) d ≤ gx t d (gn t d)) (x) :
    ∃ (i : Fin 2 → ℕ) (w : Fin 2 → ℝ), (∀ s, i s < gn t d+1 ∧ 0 ≤ w s) ∧ (∀ s, sk t d (i s) = 1 → t = 0 ∧ x < 0) ∧ w 0+w 1 = 1 ∧ ∀ k < gl t,
      (0 ≤ cf t k → ∑ s, w s*gv t d (i s) k ≤ G (Aa (go t+k) d) (Cc (go t+k) d) x) ∧
      (¬0 ≤ cf t k → G (Aa (go t+k) d) (Cc (go t+k) d) x ≤ ∑ s, w s*gv t d (i s) k+gep t k) := by
  have U (i k) (h : ¬0 ≤ cf t k) : max (G (Aa (go t+k) d) (Cc (go t+k) d) (gx t d i)) (max (cu (Aa (go t+k) d) (Cc (go t+k) d) (gx t d i) (gx t d (i+1))) (cu (Aa (go t+k) d) (Cc (go t+k) d) (gx t d i) (gx t d (i-1)))) ≤ gv t d i k+gep t k := by
    have z (u e : ℝ) : u ≤ (if u-e < 0 then 0 else u-e)+e := by split_ifs <;> linarith
    simp only [gv, if_neg h]; exact z _ _
  have L (i k) (h : 0 ≤ cf t k) : gv t d i k ≤ min (cl (Aa (go t+k) d) (Cc (go t+k) d) (gx t d i) (gx t d (i+1))) (cl (Aa (go t+k) d) (Cc (go t+k) d) (gx t d i) (gx t d (i-1))) := by
    simp only [gv, if_pos h]; split_ifs; /-> h✝ : i = 0 ∨ i = gn t d  ⊢ 0 ≤ min (cl (Aa (go t + k) d) (Cc (go t + k) d) (gx t d i) (gx t d (i + 1))) (cl (Aa (go t + k) d) (Cc (go t + k) d) (gx t d i) (gx t d (i - 1))) -/ exacts [le_min (cl0 ..) (cl0 ..), le_rfl]
  simp only [max_le_iff, le_min_iff] at U L
  --> U : ∀ (i k : ℕ), ¬0 ≤ cf t k → G (Aa (go t + k) d) (Cc (go t + k) d) (gx t d i) ≤ gv t d i k + gep t k ∧ cu (Aa (go t + k) d) (Cc (go t + k) d) (gx t d i) (gx t d (i + 1)) ≤ gv t d i k + gep t k ∧ cu (Aa (go t + k) d) (Cc (go t + k) d) (gx t d i) (gx t d (i - 1)) ≤ gv t d i k + gep t k
  --> L : ∀ (i k : ℕ), 0 ≤ cf t k → gv t d i k ≤ cl (Aa (go t + k) d) (Cc (go t + k) d) (gx t d i) (gx t d (i + 1)) ∧ gv t d i k ≤ cl (Aa (go t + k) d) (Cc (go t + k) d) (gx t d i) (gx t d (i - 1))
  rcases or_assoc.2 (ivt (gx t d) (gn t d) x) with l | ⟨i,n,l,r⟩
  --> l : x < gx t d 0 ∨ gx t d (gn t d) ≤ x
  · obtain ⟨i,e,z,m⟩ : ∃ i, (i = 0 ∨ i = gn t d) ∧ (i < gn t d → x < gx t d i) ∧ ∀ k < gl t, |gx t d i-Cc (go t+k) d| ≤ |x-Cc (go t+k) d| := by
      clear U L; rcases l with l | l
      --> l : x < gx t d 0
      exacts [⟨0, by simp, fun _ => l, fun k h => by have := b k h; grind⟩, ⟨gn t d, by simp, by simp, fun k h => by have := b k h; /-> l : gx t d (gn t d) ≤ x;  k : ℕ;  h : k < gl t;  this : gx t d 0 ≤ Cc (go t + k) d ∧ Cc (go t + k) d ≤ gx t d (gn t d)  ⊢ |gx t d (gn t d) - Cc (go t + k) d| ≤ |x - Cc (go t + k) d| -/ grind⟩]
    refine ⟨fun _ => i, ![1,0], by simp; omega, fun _ h => by have h := if1 h; exact ⟨h.1, (z h.2.1).trans h.2.2.1⟩, by simp, fun k hk => ⟨fun h => ?_, fun h => ?_⟩⟩
    --> k : ℕ;  hk : k < gl t;  h : 0 ≤ cf t k
    --> ⊢ ∑ s, ![1, 0] s * gv t d ((fun x => i) s) k ≤ G (Aa (go t + k) d) (Cc (go t + k) d) x
    · simp [gv, h, e, (G0 ..).le]
    --> k : ℕ;  hk : k < gl t;  h : ¬0 ≤ cf t k
    --> ⊢ G (Aa (go t + k) d) (Cc (go t + k) d) x ≤ ∑ s, ![1, 0] s * gv t d ((fun x => i) s) k + gep t k
    · simpa using (Gm (A0 ..) (m k hk)).trans (U i k h).1
  --> i : ℕ;  n : i < gn t d;  l : gx t d i ≤ x;  r : x < gx t d (i + 1)
  · obtain ⟨u,s,u0,s0,e,rfl⟩ := Icc_subset_segment ⟨l,r.le⟩
    --> u s : ℝ;  u0 : 0 ≤ u;  s0 : 0 ≤ s;  e : u + s = 1;  l : gx t d i ≤ u • gx t d i + s • gx t d (i + 1)
    --> r : u • gx t d i + s • gx t d (i + 1) < gx t d (i + 1)  ⊢ (long)
    obtain rfl : u = 1-s := by linarith
    refine ⟨![i,i+1], ![1-s,s], Fin.forall_fin_two.2 ⟨⟨by simp; omega, u0⟩, by simp; omega, s0⟩, Fin.forall_fin_two.2 ⟨fun h => ⟨(if1 h).1, r.trans_le (if1 h).2.2.2⟩, fun h => ⟨(if1 h).1, r.trans (if1 h).2.2.1⟩⟩, e, fun k _ => ⟨fun h => ?_, fun h => ?_⟩⟩
    --> k : ℕ;  x✝ : k < gl t;  h : 0 ≤ cf t k
    --> ⊢ ∑ s_1, ![1 - s, s] s_1 * gv t d (![i, i + 1] s_1) k ≤ G (Aa (go t + k) d) (Cc (go t + k) d) ((1 - s) • gx t d i + s • gx t d (i + 1))
    · refine le_trans ?_ (clb (A0 ..) s0 u0 ..); rw [Fin.sum_univ_two]
      --> ⊢ ![1 - s, s] 0 * gv t d (![i, i + 1] 0) k + ![1 - s, s] 1 * gv t d (![i, i + 1] 1) k ≤ (1 - s) * cl (Aa (go t + k) d) (Cc (go t + k) d) (gx t d i) (gx t d (i + 1)) + s * cl (Aa (go t + k) d) (Cc (go t + k) d) (gx t d (i + 1)) (gx t d i)
      exact add_le_add (mul_le_mul_of_nonneg_left (L i k h).1 u0) (mul_le_mul_of_nonneg_left (L (i+1) k h).2 s0)
    --> k : ℕ;  x✝ : k < gl t;  h : ¬0 ≤ cf t k
    --> ⊢ G (Aa (go t + k) d) (Cc (go t + k) d) ((1 - s) • gx t d i + s • gx t d (i + 1)) ≤ ∑ s_1, ![1 - s, s] s_1 * gv t d (![i, i + 1] s_1) k + gep t k
    · refine (cub (A0 ..) s0 u0 _ (l.trans r.le)).trans ?_
      --> ⊢ (1 - s) * cu (Aa (go t + k) d) (Cc (go t + k) d) (gx t d i) (gx t d (i + 1)) + s * cu (Aa (go t + k) d) (Cc (go t + k) d) (gx t d (i + 1)) (gx t d i) ≤ …
      have p := (U i k h).2.1; have q := (U (i+1) k h).2.2
      --> p : cu (Aa (go t + k) d) (Cc (go t + k) d) (gx t d i) (gx t d (i + 1)) ≤ gv t d i k + gep t k
      --> q : cu (Aa (go t + k) d) (Cc (go t + k) d) (gx t d (i + 1)) (gx t d (i + 1 - 1)) ≤ gv t d (i + 1) k + gep t k
      simp at q ⊢; /-> q : cu (Aa (go t + k) d) (Cc (go t + k) d) (gx t d (i + 1)) (gx t d i) ≤ gv t d (i + 1) k + gep t k  ⊢ … ≤ (1 - s) * gv t d i k + s * gv t d (i + 1) k + gep t k -/ nlinarith
lemma blks (f : ℕ → ℝ) (n) : ∑ b ∈ range (n/8), ∑ k ∈ range 8, f (8*b+k)+∑ k ∈ range (n%8), f (8*(n/8)+k) = ∑ k ∈ range n, f k := by
  conv_rhs => rw [← Nat.div_add_mod n 8, sum_range_add]
  --> ⊢ … = ∑ x ∈ range (8 * (n / 8)), f x + ∑ x ∈ range (n % 8), f (8 * (n / 8) + x)
  congr 1; induction n/8 with
  --> ⊢ ∑ b ∈ range 0, ∑ k ∈ range 8, f (8 * b + k) = ∑ x ∈ range (8 * 0), f x
  | zero => simp
  --> m : ℕ;  h : ∑ b ∈ range m, ∑ k ∈ range 8, f (8 * b + k) = ∑ x ∈ range (8 * m), f x
  --> ⊢ ∑ b ∈ range (m + 1), ∑ k ∈ range 8, f (8 * b + k) = ∑ x ∈ range (8 * (m + 1)), f x
  | succ m h => rw [sum_range_succ, h, Nat.mul_succ, sum_range_add]
lemma grid0 (F : Facts) {t} (ht : t < ln 10+2) (x : Space) (hx : t = 0 → 0 ≤ x 0 ∧ 0 ≤ x 1) : 0 ≤ gk t+∑ k ∈ range (gl t), cf t k*pg (go t+k) x := by
  obtain ⟨b,g0,g1,g2,-⟩ := F.2.2.2.2.2.2.2.2.2.2
  --> b : ∀ t < ln 10 + 2, ∀ d < 3, ∀ k < gl t, gx t d 0 ≤ Cc (go t + k) d ∧ Cc (go t + k) d ≤ gx t d (gn t d)
  --> g0 : (∀ e < 2, ∀ k < off 10, mi e k < off 10 ∧ mi e (mi e k) = k ∧ Wt (mi e k) = Wt k ∧ ∀ d < 3, Ar (mi e k) d = Ar k d ∧ Cr (mi e k) d = if d = e then -Cr k d else Cr k d) ∧ gok 0 = 1
  --> g1 : gok 1 = 1;  g2 : ∀ t < ln 10, gok (t + 2) = 1
  have ok : gok t = 1 := match t, ht with | 0, _ => g0.2 | 1, _ => g1 | t+2, _ => g2 t (by omega)
  set m := ∑ k ∈ range (gl t), 3*gep t k*max (-cf t k) 0 - gk t with hm
  have nd {i j l} (a : i < gn t 0+1) (b : j < gn t 1+1) (c : l < gn t 2+1) (s0 : sk t 0 i ≠ 1) (s1 : sk t 1 j ≠ 1) : m ≤ ∑ k ∈ range (gl t), cf t k*gv t 0 i k*gv t 1 j k*gv t 2 l k := by
    refine (if1 (((if1 ok i a j b).resolve_left s0).resolve_left s1) l c).trans (le_of_eq ?_)
    rw [← blks]; refine congrArg₂ (·+·) (sum_congr rfl fun b _ => ite_eq_right_iff.2 fun h => (sum_eq_zero fun k hk => ?_).symm) rfl
    --> b : ℕ;  x✝ : b ∈ range (gl t / 8);  k : ℕ;  hk : k ∈ range 8
    --> ⊢ (fun k => (fun k => cf t k) k * (fun d i k => gv t d i k) 0 i k * (fun d i k => gv t d i k) 1 j k) (8 * b + k) * (fun d i k => gv t d i k) 2 l (8 * b + k) = 0
    rcases h with h | h <;> (have := sum_eq_zero_iff.1 h k hk; clear * - this; simp at this ⊢; tauto)
  choose i w p ss q r using fun d : Fin 3 => cell t d (b t ht d d.2) (x d)
  --> i : Fin 3 → Fin 2 → ℕ;  w : Fin 3 → Fin 2 → ℝ
  --> p : ∀ (d : Fin 3) (s : Fin 2), i d s < gn t ↑d + 1 ∧ 0 ≤ w d s
  --> ss : ∀ (d : Fin 3) (s : Fin 2), sk t (↑d) (i d s) = 1 → t = 0 ∧ x.ofLp d < 0
  --> q : ∀ (d : Fin 3), w d 0 + w d 1 = 1
  --> r : ∀ (d : Fin 3), ∀ k < gl t, (0 ≤ cf t k → ∑ s, w d s * gv t (↑d) (i d s) k ≤ G (Aa (go t + k) ↑d) (Cc (go t + k) ↑d) (x.ofLp d)) ∧ (¬0 ≤ cf t k → G (Aa (go t + k) ↑d) (Cc (go t + k) ↑d) (x.ofLp d) ≤ ∑ s, w d s * gv t (↑d) (i d s) k + gep t k)
  let v (k) (d : Fin 3) := ∑ s, w d s*gv t d (i d s) k
  have v0 (k d) : 0 ≤ v k d := sum_nonneg fun s _ => mul_nonneg (p d s).2 (gv0 ..)
  have cv (d) (f : Fin 2 → ℝ) (h : ∀ s, m ≤ f s) : m ≤ ∑ s, w d s*f s := by
    have := (p d 0).2; have := (p d 1).2
    --> this✝ : 0 ≤ w d 0;  this : 0 ≤ w d 1
    rw [Fin.sum_univ_two]; /-> ⊢ m ≤ w d 0 * f 0 + w d 1 * f 1 -/ linear_combination w d 0*h 0+w d 1*h 1-m*q d
  have a : m ≤ ∑ k ∈ range (gl t), cf t k*∏ d, v k d := by
    refine (cv 0 _ fun a => cv 1 _ fun b => cv 2 _ fun c => nd (p 0 a).1 (p 1 b).1 (p 2 c).1 (fun h => (ss 0 a h).2.not_ge (hx (ss 0 a h).1).1) (fun h => (ss 1 b h).2.not_ge (hx (ss 1 b h).1).2)).trans (le_of_eq ?_)
    --> ⊢ ∑ s, w 0 s * ∑ s_1, w 1 s_1 * ∑ s_2, w 2 s_2 * ∑ k ∈ range (gl t), cf t k * gv t 0 (i 0 s) k * gv t 1 (i 1 s_1) k * gv t 2 (i 2 s_2) k = …
    simp only [Fin.sum_univ_two, mul_sum, ← sum_add_distrib]
    refine sum_congr rfl fun k _ => ?_
    --> k : ℕ;  x✝ : k ∈ range (gl t)  ⊢ (long)
    simp [v, Fin.prod_univ_three]; ring
  have c : ∑ k ∈ range (gl t), cf t k*∏ d, v k d ≤ ∑ k ∈ range (gl t), (cf t k*pg (go t+k) x+3*gep t k*max (-cf t k) 0) := by
    refine sum_le_sum fun k hk => ?_
    --> k : ℕ;  hk : k ∈ range (gl t)
    --> ⊢ cf t k * ∏ d, v k d ≤ cf t k * (pg (go t + k)) x + 3 * gep t k * max (-cf t k) 0
    have r := fun d => r d k (mem_range.1 hk)
    --> r : ∀ (d : Fin 3), …
    rw [pga]; by_cases h : 0 ≤ cf t k
    --> h : 0 ≤ cf t k
    --> ⊢ cf t k * ∏ d, v k d ≤ cf t k * ∏ d, G (Aa (go t + k) ↑d) (Cc (go t + k) ↑d) (x.ofLp d) + 3 * gep t k * max (-cf t k) 0
    · rw [max_eq_right (by linarith), mul_zero, add_zero]
      --> ⊢ cf t k * ∏ d, v k d ≤ cf t k * ∏ d, G (Aa (go t + k) ↑d) (Cc (go t + k) ↑d) (x.ofLp d)
      exact mul_le_mul_of_nonneg_left (prod_le_prod (fun d _ => v0 k d) fun d _ => (r d).1 h) h
    --> h : ¬0 ≤ cf t k
    --> ⊢ cf t k * ∏ d, v k d ≤ cf t k * ∏ d, G (Aa (go t + k) ↑d) (Cc (go t + k) ↑d) (x.ofLp d) + 3 * gep t k * max (-cf t k) 0
    have e0 : 0 ≤ gep t k := by unfold gep; /-> ⊢ 0 ≤ (if t < 2 then 1e-7 else 1e-8) / (|cf t k| + 1e-6) * ↑(if t = 0 then 1 else 2) -/ positivity
    have st {a b c d e f : ℝ} (a1 : a ≤ 1) (b1 : b ≤ 1) (a0 : 0 ≤ a) (b0 : 0 ≤ b) (c0 : 0 ≤ c) (d0 : 0 ≤ d) (e0 : 0 ≤ e) (f0 : 0 ≤ f) (x : a ≤ c+e) (y : b ≤ d+f) : a*b ≤ c*d+(e+f) := by
      clear * - a1 b1 a0 b0 c0 d0 e0 f0 x y
      rcases le_total a c with h | h <;> nlinarith [mul_le_mul_of_nonneg_left y a0, mul_le_mul_of_nonneg_left y c0]
    have u (d : Fin 3) := G1 (A0 (go t+k) d).le (Cc (go t+k) d) (x d)
    --> u : ∀ (d : Fin 3), G (Aa (go t + k) ↑d) (Cc (go t + k) ↑d) (x.ofLp d) ≤ 1
    have z := st (mul_le_one₀ (u 0) (G0 ..).le (u 1)) (u 2) (mul_pos (G0 ..) (G0 ..)).le (G0 ..).le (mul_nonneg (v0 k 0) (v0 k 1)) (v0 k 2) (add_nonneg e0 e0) e0
      (st (u 0) (u 1) (G0 ..).le (G0 ..).le (v0 k 0) (v0 k 1) e0 e0 ((r 0).2 h) ((r 1).2 h)) ((r 2).2 h)
    --> z : G (Aa (go t + k) ↑0) (Cc (go t + k) ↑0) (x.ofLp 0) * G (Aa (go t + k) ↑1) (Cc (go t + k) ↑1) (x.ofLp 1) * G (Aa (go t + k) ↑2) (Cc (go t + k) ↑2) (x.ofLp 2) ≤ v k 0 * v k 1 * v k 2 + (gep t k + gep t k + gep t k)
    rw [max_eq_left (by linarith), Fin.prod_univ_three, Fin.prod_univ_three]
    --> ⊢ cf t k * (v k 0 * v k 1 * v k 2) ≤ cf t k * (G (Aa (go t + k) ↑0) (Cc (go t + k) ↑0) (x.ofLp 0) * G (Aa (go t + k) ↑1) (Cc (go t + k) ↑1) (x.ofLp 1) * G (Aa (go t + k) ↑2) (Cc (go t + k) ↑2) (x.ofLp 2)) + 3 * gep t k * -cf t k
    linarith only [mul_le_mul_of_nonpos_left z (not_le.1 h).le]
  rw [sum_add_distrib] at c; /-> c : … ≤ ∑ x_1 ∈ range (gl t), cf t x_1 * (pg (go t + x_1)) x + ∑ x ∈ range (gl t), 3 * gep t x * max (-cf t x) 0 -/ linarith
lemma grid (F : Facts) {t} (ht : t < ln 10+2) (x) : 0 ≤ gk t+∑ k ∈ range (gl t), cf t k*pg (go t+k) x := by
  by_cases z : t = 0
  swap; /-> z : ¬t = 0 -/ exact grid0 F ht x fun h => (z h).elim
  --> z : t = 0
  subst z
  --> ht : 0 < ln 10 + 2  ⊢ 0 ≤ gk 0 + ∑ k ∈ range (gl 0), cf 0 k * (pg (go 0 + k)) x
  have m (e : Fin 3) (he : e.1 < 2) (x : Space) : ∃ y : Space, 0 ≤ y e ∧ (∀ d ≠ e, y d = x d) ∧
      ∑ k ∈ range (off 10), Wt k*pg k x = ∑ k ∈ range (off 10), Wt k*pg k y := by
    rcases le_total 0 (x e) with h | h
    --> h : 0 ≤ x.ofLp e
    · exact ⟨x, h, by simp, rfl⟩
    --> h : x.ofLp e ≤ 0
    have p (k) (h : k ∈ range (off 10)) := F.2.2.2.2.2.2.2.2.2.2.2.1.1 e he k (mem_range.1 h)
    --> p : ∀ k ∈ range (off 10), mi (↑e) k < off 10 ∧ mi (↑e) (mi (↑e) k) = k ∧ Wt (mi (↑e) k) = Wt k ∧ ∀ d < 3, Ar (mi (↑e) k) d = Ar k d ∧ Cr (mi (↑e) k) d = if d = ↑e then -Cr k d else Cr k d
    refine ⟨.toLp 2 fun d => if d = e then -x d else x d, by simpa, fun d n => by simp [n], ?_⟩
    --> ⊢ … = ∑ k ∈ range (off 10), Wt k * (pg k) (WithLp.toLp 2 fun d => if d = e then -x.ofLp d else x.ofLp d)
    refine sum_nbij' (mi e) (mi e) (fun k h => mem_range.2 (p k h).1) (fun k h => mem_range.2 (p k h).1) (fun k h => (p k h).2.1) (fun k h => (p k h).2.1) fun k h => ?_
    --> k : ℕ;  h : k ∈ range (off 10)  ⊢ Wt k * (pg k) x = Wt (mi (↑e) k) * (pg (mi (↑e) k)) …
    rw [(p k h).2.2.1, pga, pga]; congr 1; refine prod_congr rfl fun d _ => ?_
    --> d : Fin 3;  x✝ : d ∈ univ
    --> ⊢ G (Aa k ↑d) (Cc k ↑d) (x.ofLp d) = G (Aa (mi (↑e) k) ↑d) (Cc (mi (↑e) k) ↑d) (….ofLp d)
    simp only [Aa, Cc, (p k h).2.2.2 d d.2, Fin.val_inj, G]; /-> ⊢ rexp (-rexp (Ar k ↑d) * (x.ofLp d - Cr k ↑d / 1000) ^ 2) = rexp (-rexp (Ar k ↑d) * ((if d = e then -x.ofLp d else x.ofLp d) - (if d = e then -Cr k ↑d else Cr k ↑d) / 1000) ^ 2) -/ split_ifs <;> ring_nf
  obtain ⟨y,a,-,b⟩ := m 0 (by decide) x
  --> y : Space;  a : 0 ≤ y.ofLp 0
  --> b : ∑ k ∈ range (off 10), Wt k * (pg k) x = ∑ k ∈ range (off 10), Wt k * (pg k) y
  obtain ⟨z,c,d,e⟩ := m 1 (by decide) y
  --> z : Space;  c : 0 ≤ z.ofLp 1;  d : ∀ (d : Fin 3), d ≠ 1 → z.ofLp d = y.ofLp d
  --> e : ∑ k ∈ range (off 10), Wt k * (pg k) y = ∑ k ∈ range (off 10), Wt k * (pg k) z
  have := grid0 F ht z fun _ => ⟨by rwa [d 0 (by decide)], c⟩
  --> this : 0 ≤ gk 0 + ∑ k ∈ range (gl 0), cf 0 k * (pg (go 0 + k)) z
  simp only [gl, cf, go, if_true, zero_add] at this ⊢
  --> this : 0 ≤ gk 0 + ∑ x ∈ range (off 10), Wt x * (pg x) z
  --> ⊢ 0 ≤ gk 0 + ∑ x_1 ∈ range (off 10), Wt x_1 * (pg x_1) x
  rwa [b, e]
def RN (n : ℕ) : Space := .toLp 2 fun d => Rn n d/1000
lemma nuZ (n) : (nu n).1 = Zn n := by fin_cases n <;> simp [nu, nuclei, Zn]
lemma nuR (n) : (nu n).2 = RN n := by ext d; /-> d : Fin 3  ⊢ (nu n).2.ofLp d = (RN ↑n).ofLp d -/ fin_cases n <;> fin_cases d <;> simp [nu, nuclei, RN, Rn] <;> norm_num
lemma enn : nuclearRepulsion nuclei = Enn := by
  have : nuclei = [0,1,2,3,4,5,6].map fun n => ((nu n).1, (nu n).2) := rfl
  have e (n m) : √(∑ d ∈ range 3, (Rn n d/1000-Rn m d/1000)^2) = ‖RN n-RN m‖ := by simp [EuclideanSpace.norm_eq, sum_range, RN]
  rw [this]; simp only [Enn, e, nuZ, nuR]; simp [nuclearRepulsion, sum_range_succ]; ring
lemma psum {ι} (s : Finset ι) {f : ι → Space → ℝ} (h : ∀ i, ∃ u : S, ∀ x, u x = f i x) : ∃ u : S, ∀ x, u x = ∑ i ∈ s, f i x := by
  choose u h using h; /-> u : ι → S;  h : ∀ (i : ι) (x : Space), (u i) x = f i x -/ exact ⟨∑ i ∈ s, u i, by simp [h]⟩
lemma l0 (s d l t) : 0 < la s d l t := exp_pos _
def LF (s d l e : ℕ) (x : ℝ) := ∑ t ∈ range (lnt s d l), lw s d l t*DG e (la s d l t) (lc s d l t) x
lemma bex (s a) : ∃ u : S, ∀ x, u x = ∏ d : Fin 3, LF s d (li s a d) 0 (x d) := by
  simp only [LF, prod_univ_sum, Nat.cast_zero, DG0, prod_mul_distrib]
  --> ⊢ ∃ u, ∀ (x : Space), u x = ∑ x_1 ∈ Fintype.piFinset fun i => range (lnt s (↑i) (li s a ↑i)), (∏ x, lw s (↑x) (li s a ↑x) (x_1 x)) * ∏ x_2, G (la s (↑x_2) (li s a ↑x_2) (x_1 x_2)) (lc s (↑x_2) (li s a ↑x_2) (x_1 x_2)) (x.ofLp x_2)
  refine psum _ fun t => ?_
  --> t : Fin 3 → ℕ
  --> ⊢ ∃ u, ∀ (x : Space), u x = (∏ x, lw s (↑x) (li s a ↑x) (t x)) * ∏ x_1, G (la s (↑x_1) (li s a ↑x_1) (t x_1)) (lc s (↑x_1) (li s a ↑x_1) (t x_1)) (x.ofLp x_1)
  exact ⟨(∏ d : Fin 3, lw s d (li s a d) (t d))•gs (fun d => la s d (li s a d) (t d)) (fun d => lc s d (li s a d) (t d)), fun x => by simp [gsa fun _ => l0 .., G3]⟩
def bf (s a) := (bex s a).choose
lemma bfa (s a x) : bf s a x = ∏ d : Fin 3, LF s d (li s a d) 0 (x d) := (bex s a).choose_spec x
lemma LMI {A} (h : 0 ≤ A) (s d l m e f B E) : HI (fun x => QE A B E x*LF s d l e x*LF s d m f x) (LM s d l m e f A B E) :=
  (HI.sum _ fun t _ => (HI.sum _ fun u _ => (M1I (l0 s d l t) (l0 s d m u) h e f (lc s d l t) (lc s d m u) B E).mul (lw s d m u)).mul (lw s d l t)).cg fun x => by
    --> ⊢ QE A B E x * LF s d l e x * LF s d m f x = ∑ i ∈ ?m.30, lw s d l i * ∑ i_1 ∈ ?m.55 i, lw s d m i_1 * (QE A B E x * DG (↑e) (la s d l i) (lc s d l i) x * DG (↑f) (la s d m i_1) (lc s d m i_1) x)
    rw [mul_assoc, LF, LF, sum_mul_sum]; simp only [mul_sum]; congr! 2; /-> a✝¹ : x✝¹ ∈ range (lnt s d l);  a✝ : x✝ ∈ range (lnt s d m)  ⊢ QE A B E x * (lw s d l x✝¹ * DG (↑e) (la s d l x✝¹) (lc s d l x✝¹) x * (lw s d m x✝ * DG (↑f) (la s d m x✝) (lc s d m x✝) x)) = lw s d l x✝¹ * (lw s d m x✝ * (QE A B E x * DG (↑e) (la s d l x✝¹) (lc s d l x✝¹) x * DG (↑f) (la s d m x✝) (lc s d m x✝) x)) -/ ring
def Op (r : ℕ) : S →L[ℝ] S := if h : r < 3 then (pd ⟨r,h⟩).comp (pd ⟨r,h⟩) else if r = 3 then .id _ _ else ml (pg (r-4))
lemma Op3 (u) : Op 3 u = u := by simp [Op]
lemma Opa (r s a x) : Op r (bf s a) x = ∏ d : Fin 3, QE (oa r d) (ob r d) (oc r d) (x d)*LF s d (li s a d) (oe r d) (x d) := by
  by_cases h : r < 3
  --> h : r < 3
  · simp only [Op, dif_pos h, oc, ob, oa, show r < 4 by omega, if_true, QE, zero_mul, mul_zero, neg_zero, add_zero, sub_zero, exp_zero, one_mul]
    --> ⊢ ((pd ⟨r, h⟩ ∘SL pd ⟨r, h⟩) (bf s a)) x = ∏ x_1, LF s (↑x_1) (li s a ↑x_1) (oe r ↑x_1) (x.ofLp x_1)
    let g (d : Fin 3) (x : ℝ) := if d = ⟨r,h⟩ then ∑ t ∈ range (lnt s d (li s a d)), lw s d (li s a d) t*(-2*la s d (li s a d) t*(x-lc s d (li s a d) t)*G (la s d (li s a d) t) (lc s d (li s a d) t) x) else LF s d (li s a d) 0 x
    refine pdp (f := g) (g := fun d => LF s d (li s a d) (oe r d)) _ (pdp (f := fun d => LF s d (li s a d) 0) _ (bfa s a) (fun t => ?_) fun d n => by simp [g, n]) (fun t => ?_) (fun d n => by simp [g, n, oe, show d.1 ≠ r from fun e => n (Fin.ext e)]) x
    --> t : ℝ  ⊢ HasDerivAt (LF s (↑⟨r, h⟩) (li s a ↑⟨r, h⟩) 0) (g ⟨r, h⟩ t) t
    · unfold LF; simp only [g, if_true, Nat.cast_zero, DG0]; /-> ⊢ HasDerivAt (fun x => ∑ x_1 ∈ range (lnt s r (li s a r)), lw s r (li s a r) x_1 * G (la s r (li s a r) x_1) (lc s r (li s a r) x_1) x) (∑ x ∈ range (lnt s r (li s a r)), lw s r (li s a r) x * (-2 * la s r (li s a r) x * (t - lc s r (li s a r) x) * G (la s r (li s a r) x) (lc s r (li s a r) x) t)) t -/ exact .fun_sum fun _ _ => (Gd ..).const_mul _
    --> t : ℝ  ⊢ HasDerivAt (g ⟨r, h⟩) (LF s (↑⟨r, h⟩) (li s a ↑⟨r, h⟩) (oe r ↑⟨r, h⟩) t) t
    · simp only [g, if_true, LF]
      --> ⊢ HasDerivAt (fun x => ∑ x_1 ∈ range (lnt s r (li s a r)), lw s r (li s a r) x_1 * (-2 * la s r (li s a r) x_1 * (x - lc s r (li s a r) x_1) * G (la s r (li s a r) x_1) (lc s r (li s a r) x_1) x)) (∑ x ∈ range (lnt s r (li s a r)), lw s r (li s a r) x * DG (↑(oe r r)) (la s r (li s a r) x) (lc s r (li s a r) x) t) t
      exact .fun_sum fun _ _ => .const_mul _ (((((hasDerivAt_id' t).sub_const _).const_mul _).fun_mul (Gd ..)).congr_deriv (by simp [DG, oe]; /-> x✝ : x✝¹ ∈ range (lnt s r (li s a r))  ⊢ (long) -/ ring))
  --> h : ¬r < 3
  have e (d : Fin 3) : oe r d = 0 := if_neg (by omega)
  simp only [e]
  --> ⊢ ((Op r) (bf s a)) x = ∏ x_1, QE (oa r ↑x_1) (ob r ↑x_1) (oc r ↑x_1) (x.ofLp x_1) * LF s (↑x_1) (li s a ↑x_1) 0 (x.ofLp x_1)
  by_cases k : r = 3
  --> k : r = 3
  · simp [k, Op, oc, ob, oa, QE, bfa]
  --> k : ¬r = 3
  · simp [Op, h, k, oc, ob, oa, show ¬r < 4 by omega, ← QG, bfa, pga, prod_mul_distrib]
lemma oa0 (r d) : 0 ≤ oa r d := by unfold oa; split_ifs; /-> h✝ : r < 4  ⊢ 0 ≤ 0 -/ exacts [le_rfl, (A0 ..).le]
lemma LOf (s r q a b) : ip (Op r (bf s a)) (Op q (bf s b)) = ∏ d ∈ range 3, LO s r q d (li s a d) (li s b d) :=
  ipp (fun d => LMI (add_nonneg (oa0 ..) (oa0 ..)) ..) fun x => by simp only [Opa, QQ, prod_mul_distrib]; ring
lemma PLf (k r a) : ip (pg k) (Op r (bf 0 a)) = ∏ d ∈ range 3, PL k r d (li 0 a d) :=
  ipp (fun d => HI.sum _ fun u _ => (M1I (A0 ..) (l0 ..) (oa0 ..) ..).mul _) fun x => by
    --> ⊢ (pg k) x * ((Op r) (bf 0 a)) x = ∏ d, ∑ i ∈ range (lnt 0 (↑d) (li 0 a ↑d)), lw 0 (↑d) (li 0 a ↑d) i * (QE (oa r ↑d) (ob r ↑d) (oc r ↑d) (x.ofLp d) * DG (↑0) (Aa k ↑d) (Cc k ↑d) (x.ofLp d) * DG (↑(oe r ↑d)) (la 0 (↑d) (li 0 a ↑d) i) (lc 0 (↑d) (li 0 a ↑d) i) (x.ofLp d))
    rw [pga, Opa, ← prod_mul_distrib]; simp only [LF, mul_sum, Nat.cast_zero, DG0]; congr! 2; /-> x✝¹ : Fin 3;  a✝¹ : x✝¹ ∈ univ;  a✝ : x✝ ∈ range (lnt 0 (↑x✝¹) (li 0 a ↑x✝¹))  ⊢ (long) -/ ring
lemma p3r (f : ℕ → ℝ) : ∏ d ∈ range 3, f d = f 0*f 1*f 2 := by simp [prod_range_succ]
def ph (s i : ℕ) : S := ∑ a ∈ range (nB s), CO s i a•bf s a
lemma KEo (u) : KE u = -∑ r ∈ range 3, ip u (Op r u) := by simp [sum_range, Op, ibp, KE]
lemma dms {ι} (I : Finset ι) (s : Finset ℕ) (c : ι → ℕ → ℝ) (m : ℕ → ℕ → ℝ) :
    ∑ i ∈ I, ∑ a ∈ s, c i a*∑ b ∈ s, c i b*m a b = ∑ a ∈ s, ∑ b ∈ s, (∑ i ∈ I, c i a*c i b)*m a b := by
  simp only [mul_sum, sum_mul, mul_assoc]; rw [sum_comm]; /-> ⊢ ∑ y ∈ s, ∑ x ∈ I, ∑ i ∈ s, c x y * (c x i * m y i) = ∑ x ∈ s, ∑ x_1 ∈ s, ∑ x_2 ∈ I, c x_2 x * (c x_2 x_1 * m x x_1) -/ exact sum_congr rfl fun _ _ => sum_comm
end Q
end
noncomputable section
open MeasureTheory Finset Function Real SchwartzMap
set_option maxHeartbeats 400000
namespace Q
open Numerics
def VV := fr 0 (off 9)
def Hl : S →L[ℝ] S := ∑ r ∈ range nR, ow r•Op r
lemma Hla (u) : Hl u = ∑ r ∈ range nR, ow r•Op r u := by simp [Hl]
def Hs : S →ₗ[ℝ] S := Hl.toLinearMap+∑ m ∈ range nM, (∑ n ∈ range nM, JJ m n•ip (qq n)).smulRight (qq m)
lemma Hsa (u) : Hs u = Hl u+∑ m ∈ range nM, (∑ n ∈ range nM, JJ m n*ip (qq n) u)•qq m := by simp [Hs]
lemma JJs (x y : ℕ → ℝ) : ∑ m ∈ range nM, (∑ n ∈ range nM, JJ m n*y n)*x m = ∑ m ∈ range nH, (x m*y (nH+m)+y m*x (nH+m))/2 := by
  have e (x y : ℕ → ℝ) : ∑ m ∈ range nM, ∑ n ∈ range nM, (if n = nH+m ∧ m < nH then 1 else 0)*y n*x m = ∑ m ∈ range nH, x m*y (nH+m) := by
    rw [← sum_subset (s₁ := range nH) (s₂ := range nM) (range_mono (by unfold nM; omega)) fun m _ h => by simp [mt mem_range.2 h]]
    --> ⊢ ∑ x_1 ∈ range nH, ∑ n ∈ range nM, (if n = nH + x_1 ∧ x_1 < nH then 1 else 0) * y n * x x_1 = ∑ m ∈ range nH, x m * y (nH + m)
    exact sum_congr rfl fun m h => by rw [mem_range] at h; /-> m : ℕ;  h : m < nH  ⊢ ∑ n ∈ range nM, (if n = nH + m ∧ m < nH then 1 else 0) * y n * x m = x m * y (nH + m) -/ simp [h, mul_comm, show nH+m < nM by unfold nM; /-> ⊢ nH + m < nH + nH + nE -/ omega]
  rw [← sum_div, sum_add_distrib, ← e x y, ← e y x, sum_comm (f := fun m n => _*x n*y m)]
  --> ⊢ … = (∑ m ∈ range nM, ∑ n ∈ range nM, (if n = nH + m ∧ m < nH then 1 else 0) * y n * x m + ∑ y_1 ∈ range nM, ∑ x_1 ∈ range nM, (if y_1 = nH + x_1 ∧ x_1 < nH then 1 else 0) * x y_1 * y x_1) / 2
  simp only [← sum_add_distrib, sum_div, sum_mul, JJ]; congr! 2; /-> x✝¹ : ℕ;  a✝¹ : x✝¹ ∈ range nM;  x✝ : ℕ;  a✝ : x✝ ∈ range nM  ⊢ ((if x✝ = nH + x✝¹ ∧ x✝¹ < nH then 1 else 0) + if x✝¹ = nH + x✝ ∧ x✝ < nH then 1 else 0) / 2 * y x✝ * x x✝¹ = ((if x✝ = nH + x✝¹ ∧ x✝¹ < nH then 1 else 0) * y x✝ * x x✝¹ + (if x✝¹ = nH + x✝ ∧ x✝ < nH then 1 else 0) * x x✝¹ * y x✝) / 2 -/ ring
lemma Hsf (u v) : ip u (Hs v) = tau*∑ d, ip (pd d u) (pd d v)-mu*ip u v+ip u (ml VV v)+∑ m ∈ range nH, (ip (qq m) u*ip (qq (nH+m)) v+ip (qq m) v*ip (qq (nH+m)) u)/2 := by
  rw [Hsa, map_add, ← JJs (fun m => ip (qq m) u) (fun m => ip (qq m) v)]; refine congrArg₂ (·+·) ?_ (by simp [ips u])
  --> ⊢ (ip u) (Hl v) = tau * ∑ d, (ip ((pd d) u)) ((pd d) v) - mu * (ip u) v + (ip u) ((ml VV) v)
  rw [Hla, nR, sum_range_add, map_add]; refine congrArg₂ (·+·) ?_ ?_
  --> ⊢ (ip u) (∑ x ∈ range 4, ow x • (Op x) v) = tau * ∑ d, (ip ((pd d) u)) ((pd d) v) - mu * (ip u) v
  · simp [sum_range_succ, Op, ow, ibp, Fin.sum_univ_three]; /-> ⊢ -(tau * (ip ((pd 0) ((pd 0) u))) v) + -(tau * (ip ((pd 1) ((pd 1) u))) v) + -(tau * (ip ((pd 2) ((pd 2) u))) v) + -(mu * (ip u) v) = tau * (-(ip ((pd 2) ((pd 2) u))) v + (-(ip ((pd 1) ((pd 1) u))) v + -(ip ((pd 0) ((pd 0) u))) v)) - mu * (ip u) v -/ ring
  --> ⊢ (ip u) (∑ x ∈ range (off 9), ow (4 + x) • (Op (4 + x)) v) = (ip u) ((ml VV) v)
  · have a (k) : ¬4+k < 3 := by omega
    have b (k) : ¬4+k = 3 := by omega
    simp [VV, fr, ow, Op, a, b]
lemma Hss (u v) : ip u (Hs v) = ip v (Hs u) := by
  have : ip u (ml VV v) = ip v (ml VV u) := by simp only [ipd, ml_ap]; congr 1; ext; /-> x✝ : Space  ⊢ u x✝ * (VV x✝ * v x✝) = v x✝ * (VV x✝ * u x✝) -/ ring
  simp only [Hsf, this, ips u v, ips (pd _ u), add_comm (ip (qq _) u*_)]
lemma Hsq (u) : ip u (Hs u) = tau*KE u-mu*ip u u+ip u (ml VV u)+∑ m ∈ range nH, ip (qq m) u*ip (qq (nH+m)) u := by
  simp only [Hsf, add_self_div_two, KE]
def YK : S →ₗ[ℝ] S →ₗ[ℝ] ℝ := c0 13•ht 0+∑ t ∈ range (ln 13), |Wt (off 13+t)|•ht (.mk _ (A0 (off 13+t) 0).le)
lemma YKa (u v) : YK u v = c0 13*ht 0 u v+∑ t ∈ range (ln 13), |Wt (off 13+t)| *ht (.mk _ (A0 (off 13+t) 0).le) u v := by simp [YK]
lemma YKb (F : Facts) (u v) : 2*ip v u ≤ ta*KE u+ka*ip u u+YK v v := by
  refine yuk F.2.2.1.1 F.2.2.1.2.1 (cHe F) u v ?_
  --> ⊢ HI (fun x => (c0 13 + rad 13 (2 * π * ‖x‖)) * fpr v v x) ((YK v) v)
  rw [YKa]; /-> ⊢ HI … (c0 13 * ((ht 0) v) v + ∑ t ∈ range (ln 13), |Wt (off 13 + t)| * ((ht (NNReal.mk (Aa (off 13 + t) 0) ⋯)) v) v) -/ exact (((htH 0 v v).mul (c0 13)).add (HI.sum (range (ln 13)) fun t _ => (htH (.mk _ (A0 (off 13+t) 0).le) v v).mul |Wt (off 13+t)|)).cg fun x => by simp [rad, add_mul, sum_mul, mul_assoc]
lemma ykf (k l) : yk k l = YK (pg k) (pg l) := by
  have e (t : NNReal) := htg (fun d : Fin 3 => A0 k d) (fun d : Fin 3 => A0 l d) (fun d => Cc k d) (fun d => Cc l d) t
  --> e : ∀ (t : NNReal), ((ht t) (gs (fun d => Aa k ↑d) fun d => Cc k ↑d)) (gs (fun d => Aa l ↑d) fun d => Cc l ↑d) = ∏ d, rexp (-(Cc k ↑d - Cc l ↑d) ^ 2 / (1 / Aa k ↑d + 1 / Aa l ↑d + 4 * ↑t)) * √(π / (Aa k ↑d * Aa l ↑d) / (1 / Aa k ↑d + 1 / Aa l ↑d + 4 * ↑t))
  have s (t : NNReal) := sqrt_prod (s := (univ : Finset (Fin 3))) (x := fun d => π/(Aa k d*Aa l d)/(1/Aa k d+1/Aa l d+4*t)) fun d _ => by have := A0 k d; have := A0 l d; /-> t : NNReal;  d : Fin 3;  x✝ : d ∈ univ;  this✝ : 0 < Aa k ↑d;  this : 0 < Aa l ↑d  ⊢ 0 ≤ π / (Aa k ↑d * Aa l ↑d) / (1 / Aa k ↑d + 1 / Aa l ↑d + 4 * ↑t) -/ positivity
  --> s : ∀ (t : NNReal), √(∏ i, π / (Aa k ↑i * Aa l ↑i) / (1 / Aa k ↑i + 1 / Aa l ↑i + 4 * ↑t)) = ∏ i, √(π / (Aa k ↑i * Aa l ↑i) / (1 / Aa k ↑i + 1 / Aa l ↑i + 4 * ↑t))
  simp only [YKa, pg, e]
  --> ⊢ yk k l = c0 13 * ∏ d, rexp (-(Cc k ↑d - Cc l ↑d) ^ 2 / (1 / Aa k ↑d + 1 / Aa l ↑d + 4 * ↑0)) * √(π / (Aa k ↑d * Aa l ↑d) / (1 / Aa k ↑d + 1 / Aa l ↑d + 4 * ↑0)) + ∑ x ∈ range (ln 13), |Wt (off 13 + x)| * ∏ d, rexp (-(Cc k ↑d - Cc l ↑d) ^ 2 / (1 / Aa k ↑d + 1 / Aa l ↑d + 4 * ↑(NNReal.mk (Aa (off 13 + x) 0) ⋯))) * √(π / (Aa k ↑d * Aa l ↑d) / (1 / Aa k ↑d + 1 / Aa l ↑d + 4 * ↑(NNReal.mk (Aa (off 13 + x) 0) ⋯)))
  simp only [prod_mul_distrib (g := fun _ => √_), ← s, ← exp_sum]
  --> ⊢ yk k l = c0 13 * (rexp (∑ x, -(Cc k ↑x - Cc l ↑x) ^ 2 / (1 / Aa k ↑x + 1 / Aa l ↑x + 4 * ↑0)) * √(∏ i, π / (Aa k ↑i * Aa l ↑i) / (1 / Aa k ↑i + 1 / Aa l ↑i + 4 * ↑0))) + ∑ x ∈ range (ln 13), |Wt (off 13 + x)| * (rexp (∑ x_1, -(Cc k ↑x_1 - Cc l ↑x_1) ^ 2 / (1 / Aa k ↑x_1 + 1 / Aa l ↑x_1 + …)) * √(∏ i, π / (Aa k ↑i * Aa l ↑i) / (1 / Aa k ↑i + 1 / Aa l ↑i + …)))
  have z (x y : Fin 3 → ℝ) : ∏ d, x d/y d = x 0*x 1*x 2/(y 0*y 1*y 2) := by rw [prod_div_distrib]; /-> ⊢ (∏ x_1, x x_1) / ∏ x, y x = x 0 * x 1 * x 2 / (y 0 * y 1 * y 2) -/ simp only [Fin.prod_univ_three]
  simp only [z]
  simp only [yk, p3r, Fin.prod_univ_three, Fin.sum_univ_three, PI, NNReal.coe_zero, mul_zero]; rfl
def rv (j : ℕ) : S := if j < nW then Wt (off 9+j)•pg (off 9+j) else ∑ m ∈ range nM, XX (j-nW) m•qq m
lemma Y3f (i j) : Y3 i j = YK (rv i) (rv j) := by
  have a (i j) : Y1 i j = YK (fr (bo i) (bl i)) (fr (bo j) (bl j)) := by
    have s (u v) : YK u v = YK v u := by simp only [YKa, hts _ u]
    unfold Y1; split_ifs with h
    --> h : i ≤ j  ⊢ YT i j = (YK (fr (bo i) (bl i))) (fr (bo j) (bl j))
    · simp only [YT, if_pos h, fr, bss, ykf]
    --> h : ¬i ≤ j  ⊢ YT j i = (YK (fr (bo i) (bl i))) (fr (bo j) (bl j))
    · rw [s]; /-> ⊢ YT j i = (YK (fr (bo j) (bl j))) (fr (bo i) (bl i)) -/ simp only [YT, if_pos (not_le.1 h).le, fr, bss, ykf]
  have q (m) : fr (bo (nW+m)) (bl (nW+m)) = qq m := by simp [bo, bl, qq, fn]
  have w (j) (h : j < nW) : fr (bo j) (bl j) = Wt (off 9+j)•pg (off 9+j) := by simp [bo, bl, h, fr]
  have b (i) : Y2 i j = YK (fr (bo i) (bl i)) (rv j) := by
    unfold Y2 rv; split_ifs with h
    --> h : j < nW  ⊢ Y1 i j = (YK (fr (bo i) (bl i))) (Wt (off 9 + j) • pg (off 9 + j))
    · rw [a, w j h]
    --> h : ¬j < nW
    --> ⊢ ∑ m ∈ range nM, XX (j - nW) m * Y1 i (nW + m) = (YK (fr (bo i) (bl i))) (∑ m ∈ range nM, XX (j - nW) m • qq m)
    · simp [a, q]
  rw [Y3, rv.eq_1 i]; split_ifs with h
  --> h : i < nW  ⊢ Y2 i j = (YK (Wt (off 9 + i) • pg (off 9 + i))) (rv j)
  · rw [b, w i h]
  --> h : ¬i < nW
  --> ⊢ ∑ m ∈ range nM, XX (i - nW) m * Y2 (nW + m) j = (YK (∑ m ∈ range nM, XX (i - nW) m • qq m)) (rv j)
  · simp [b, q]
lemma psq (n m) (x : ℕ → ℝ) (L : ℕ → ℕ → ℝ) : ∑ i ∈ range n, ∑ j ∈ range n, x i*(∑ k ∈ range m, L i k*L j k)*x j = ∑ k ∈ range m, (∑ i ∈ range n, L i k*x i)^2 := by
  simp only [sq, sum_mul_sum]; simp only [mul_sum, sum_mul]
  --> ⊢ ∑ x_1 ∈ range n, ∑ x_2 ∈ range n, ∑ i ∈ range m, x x_1 * (L x_1 i * L x_2 i) * x x_2 = ∑ x_1 ∈ range m, ∑ i ∈ range n, ∑ j ∈ range n, L i x_1 * x i * (L j x_1 * x j)
  rw [sum_comm (s := range m)]; refine sum_congr rfl fun i _ => ?_
  --> i : ℕ;  x✝ : i ∈ range n
  --> ⊢ ∑ x_1 ∈ range n, ∑ i_1 ∈ range m, x i * (L i i_1 * L x_1 i_1) * x x_1 = ∑ x_1 ∈ range m, …
  rw [sum_comm]; congr! 2; /-> a✝¹ : x✝¹ ∈ range m;  a✝ : x✝ ∈ range n  ⊢ x i * (L i x✝¹ * L x✝ x✝¹) * x x✝ = L i x✝¹ * x i * (L x✝ x✝¹ * x x✝) -/ ring
lemma pdg (n) (x d : ℕ → ℝ) : ∑ i ∈ range n, ∑ j ∈ range n, x i*(if i = j then d i else 0)*x j = ∑ i ∈ range n, d i*x i^2 :=
  sum_congr rfl fun i h => by simp [mem_range.1 h]; ring
lemma pbs {V} [AddCommGroup V] [Module ℝ V] (b : V →ₗ[ℝ] V →ₗ[ℝ] ℝ) (n) (x : ℕ → ℝ) (u v : ℕ → V) :
    ∑ i ∈ range n, ∑ j ∈ range n, x i*b (u i) (v j)*x j = b (∑ i ∈ range n, x i•u i) (∑ i ∈ range n, x i•v i) := by
  rw [bss]; simp only [mul_sum]; congr! 2; /-> a✝¹ : x✝¹ ∈ range n;  a✝ : x✝ ∈ range n  ⊢ x x✝¹ * (b (u x✝¹)) (v x✝) * x x✝ = x x✝¹ * (x x✝ * (b (u x✝¹)) (v x✝)) -/ ring
def gq (k : ℕ) : S := ∑ m ∈ range nM, GQ k m•qq m
lemma rough (F : Facts) (u) (h : ∀ k < nO, ip (∑ j ∈ range (nW+nX), (LL j k/dd j)•rv j) u = 0) : ∑ k ∈ range nG, ip (gq k) u^2 ≤ ip u (Hs u) := by
  obtain ⟨-,-,-,o,-,w,-,-,-,-,-,-,-,-,pj,pr,-⟩ := id F
  --> o : off 0 = 0 ∧ ∀ f < 10, off (f + 1) = off f + ln f
  --> w : ∀ k < ln 9, 0 < Wt (off 9 + k) ∧ ∀ d < 3, Ar (off 9 + k) d = Ar (off 9 + k) 0
  --> pj : psd nM fun i j => JJ i j + ∑ k ∈ range nX, XX k i * XX k j - ∑ k ∈ range nG, GQ k i * GQ k j
  --> pr : psd (nW + nX) fun i j => (if i = j then dd i else 0) + ∑ k ∈ range nO, LL i k * LL j k - Y3 i j
  have a : 0 ≤ k0*ip u u+ip u (ml VV u)+∑ k ∈ range nW, Wt (off 9+k)*ip (ml (pg (off 9+k)) u) u := by
    rw [← ((((ipI ..).mul _).add (ipI ..)).add (HI.sum _ fun k _ => (ipI ..).mul _)).2]
    --> ⊢ 0 ≤ ∫ (x : Space), (fun x => k0 * (u x * u x) + u x * ((ml VV) u) x + ∑ i ∈ range nW, Wt (off 9 + i) * (((ml (pg (off 9 + i))) u) x * u x)) x
    refine integral_nonneg fun x => ?_
    --> x : Space
    --> ⊢ 0 x ≤ k0 * (u x * u x) + u x * ((ml VV) u) x + ∑ i ∈ range nW, Wt (off 9 + i) * (((ml (pg (off 9 + i))) u) x * u x)
    have := grid F (t := 0) (by omega) x
    --> this : 0 ≤ gk 0 + ∑ k ∈ range (gl 0), cf 0 k * (pg (go 0 + k)) x
    simp only [gk, gl, cf, go, if_true, zero_add, o.2 9 (by omega), sum_range_add] at this
    --> this : 0 ≤ k0 + (∑ x_1 ∈ range (off 9), Wt x_1 * (pg x_1) x + ∑ x_1 ∈ range (ln 9), Wt (off 9 + x_1) * (pg (off 9 + x_1)) x)
    simp only [ml_ap, VV, fra, zero_add, ← mul_assoc, ← sum_mul, nW, Pi.zero_apply]
    --> ⊢ 0 ≤ k0 * u x * u x + (u x * ∑ x_1 ∈ range (off 9), Wt x_1 * (pg x_1) x) * u x + (∑ i ∈ range (ln 9), Wt (off 9 + i) * (pg (off 9 + i)) x) * u x * u x
    linear_combination u x^2*this
  have b (v : S) : ∑ k ∈ range nW, Wt (off 9+k)/(2*Aa (off 9+k) 0)*ip (ml (pg (off 9+k)) v) v ≤ dl*ip v v := by
    refine (HI.sum _ fun k _ => (ipI ..).mul _).le ((ipI ..).mul _) fun x => ?_
    --> x : Space
    --> ⊢ ∑ i ∈ range nW, Wt (off 9 + i) / (2 * Aa (off 9 + i) 0) * (((ml (pg (off 9 + i))) v) x * v x) ≤ dl * (v x * v x)
    have := grid F (t := 1) (by omega) x
    --> this : 0 ≤ gk 1 + ∑ k ∈ range (gl 1), cf 1 k * (pg (go 1 + k)) x
    simp only [gk, gl, cf, go, if_true, one_ne_zero, if_false, neg_mul, sum_neg_distrib] at this
    --> this : 0 ≤ dl + -∑ x_1 ∈ range (ln 9), Wt (off 9 + x_1) / (2 * Aa (off 9 + x_1) 0) * (pg (off 9 + x_1)) x
    simp only [ml_ap, ← mul_assoc, ← sum_mul, nW]
    --> ⊢ (∑ i ∈ range (ln 9), … * (pg (off 9 + i)) x) * v x * v x ≤ dl * v x * v x
    linear_combination v x^2*this
  have c : ∑ k ∈ range nW, Wt (off 9+k)*ip (ml (pg (off 9+k)) u) u ≤ ∑ k ∈ range nW, ip (rv k) u^2/dd k+dl*KE u := by
    have := sum_le_sum fun d (_ : d ∈ univ) => b (pd d u)
    --> this : ∑ i, ∑ k ∈ range nW, Wt (off 9 + k) / (2 * Aa (off 9 + k) 0) * (ip ((ml (pg (off 9 + k))) ((pd i) u))) ((pd i) u) ≤ ∑ i, dl * (ip ((pd i) u)) ((pd i) u)
    rw [KE, mul_sum]; grw [← this]; rw [sum_comm, ← sum_add_distrib]
    --> ⊢ … ≤ ∑ x ∈ range nW, ((ip (rv x)) u ^ 2 / dd x + ∑ x_1, Wt (off 9 + x) / (2 * Aa (off 9 + x) 0) * (ip ((ml (pg (off 9 + x))) ((pd x_1) u))) ((pd x_1) u))
    refine sum_le_sum fun k hk => ?_
    --> k : ℕ;  hk : k ∈ range nW
    --> ⊢ … ≤ (ip (rv k)) u ^ 2 / dd k + ∑ x, Wt (off 9 + k) / (2 * Aa (off 9 + k) 0) * (ip ((ml (pg (off 9 + k))) ((pd x) u))) ((pd x) u)
    rw [mem_range] at hk
    --> hk : k < nW
    obtain ⟨p,e⟩ := w k hk
    --> p : 0 < Wt (off 9 + k);  e : ∀ d < 3, Ar (off 9 + k) d = Ar (off 9 + k) 0
    have e (d : Fin 3) : 2*Aa (off 9+k) d = 2*Aa (off 9+k) 0 := by simp only [Aa, e d d.2]
    refine (mul_le_mul_of_nonneg_left (po3 (fun _ => A0 ..) _ u) p.le).trans (le_of_eq ?_)
    --> ⊢ Wt (off 9 + k) * ((ip (gs (fun x => Aa (off 9 + k) ↑x) fun d => Cc (off 9 + k) ↑d)) u ^ 2 / ∏ d, √(π / Aa (off 9 + k) ↑d) + ∑ d, (ip ((ml (gs (fun x => Aa (off 9 + k) ↑x) fun d => Cc (off 9 + k) ↑d)) ((pd d) u))) ((pd d) u) / (2 * Aa (off 9 + k) ↑d)) = …
    simp only [e, rv, dd, if_pos hk, prod_range, PI, map_smul, LinearMap.smul_apply, smul_eq_mul, pg, ← sum_div, ← mul_sum]
    --> ⊢ Wt (off 9 + k) * (… + (∑ i, (ip (… ((pd i) u))) ((pd i) u)) / (2 * Aa (off 9 + k) 0)) = (Wt (off 9 + k) * (ip (gs (fun x => Aa (off 9 + k) ↑x) fun d => Cc (off 9 + k) ↑d)) u) ^ 2 / (Wt (off 9 + k) * ∏ d, √(π / Aa (off 9 + k) ↑d)) + … * ∑ i, (ip ((ml (gs (fun x => Aa (off 9 + k) ↑x) fun d => Cc (off 9 + k) ↑d)) ((pd i) u))) ((pd i) u)
    field_simp
  have d := pj fun m => ip (qq m) u
  --> d : 0 ≤ ∑ i ∈ range nM, ∑ j ∈ range nM, (ip (qq i)) u * (fun i j => JJ i j + ∑ k ∈ range nX, XX k i * XX k j - ∑ k ∈ range nG, GQ k i * GQ k j) i j * (ip (qq j)) u
  simp only [mul_add, add_mul, sum_add_distrib, mul_sub, sub_mul, sum_sub_distrib, psq _ _ _ fun i k => XX k i, psq _ _ _ fun i k => GQ k i] at d
  --> d : 0 ≤ ∑ x ∈ range nM, ∑ x_1 ∈ range nM, (ip (qq x)) u * JJ x x_1 * (ip (qq x_1)) u + ∑ k ∈ range nX, (∑ i ∈ range nM, XX k i * (ip (qq i)) u) ^ 2 - ∑ k ∈ range nG, (∑ i ∈ range nM, GQ k i * (ip (qq i)) u) ^ 2
  simp only [show ∀ k, ∑ i ∈ range nM, GQ k i*ip (qq i) u = ip (gq k) u by simp [gq]] at d
  --> d : 0 ≤ … - ∑ x ∈ range nG, (ip (gq x)) u ^ 2
  have d2 := JJs (fun m => ip (qq m) u) (fun m => ip (qq m) u)
  --> d2 : ∑ m ∈ range nM, (∑ n ∈ range nM, JJ m n * (ip (qq n)) u) * (ip (qq m)) u = ∑ m ∈ range nH, ((ip (qq m)) u * (ip (qq (nH + m))) u + (ip (qq m)) u * (ip (qq (nH + m))) u) / 2
  simp only [add_self_div_two] at d2
  --> d2 : … = ∑ x ∈ range nH, (ip (qq x)) u * (ip (qq (nH + x))) u
  have d3 (x : ℕ → ℝ) : ∑ i ∈ range nM, ∑ j ∈ range nM, x i*JJ i j*x j = ∑ m ∈ range nM, (∑ n ∈ range nM, JJ m n*x n)*x m := by simp only [sum_mul]; congr! 2; /-> x✝¹ : ℕ;  a✝¹ : x✝¹ ∈ range nM;  x✝ : ℕ;  a✝ : x✝ ∈ range nM  ⊢ x x✝¹ * JJ x✝¹ x✝ * x x✝ = JJ x✝¹ x✝ * x x✝ * x x✝¹ -/ ring
  rw [d3, d2] at d
  --> d : 0 ≤ ∑ x ∈ range nH, (ip (qq x)) u * (ip (qq (nH + x))) u + … - ∑ x ∈ range nG, (ip (gq x)) u ^ 2
  have e := pr fun j => ip (rv j) u/dd j
  --> e : 0 ≤ ∑ i ∈ range (nW + nX), ∑ j ∈ range (nW + nX), (ip (rv i)) u / dd i * (fun i j => (if i = j then dd i else 0) + ∑ k ∈ range nO, LL i k * LL j k - Y3 i j) i j * ((ip (rv j)) u / dd j)
  simp only [mul_sub, sub_mul, mul_add, add_mul, sum_add_distrib, sum_sub_distrib, psq, pdg, Y3f, pbs] at e
  --> e : 0 ≤ ∑ i ∈ range (nW + nX), dd i * ((ip (rv i)) u / dd i) ^ 2 + ∑ k ∈ range nO, (∑ i ∈ range (nW + nX), LL i k * ((ip (rv i)) u / dd i)) ^ 2 - (YK (∑ i ∈ range (nW + nX), ((ip (rv i)) u / dd i) • rv i)) (∑ i ∈ range (nW + nX), ((ip (rv i)) u / dd i) • rv i)
  rw [sum_eq_zero (s := range nO) fun k hk => by
    --> k : ℕ;  hk : k ∈ range nO  ⊢ (∑ i ∈ range (nW + nX), LL i k * ((ip (rv i)) u / dd i)) ^ 2 = 0
    rw [sq_eq_zero_iff, ← h k (mem_range.1 hk)]; simp; congr! 1; ring] at e
  --> e : 0 ≤ ∑ i ∈ range (nW + nX), dd i * ((ip (rv i)) u / dd i) ^ 2 + 0 - (YK (∑ i ∈ range (nW + nX), ((ip (rv i)) u / dd i) • rv i)) (∑ i ∈ range (nW + nX), ((ip (rv i)) u / dd i) • rv i)
  have f := YKb F u (∑ j ∈ range (nW+nX), (ip (rv j) u/dd j)•rv j)
  --> f : 2 * (ip (∑ j ∈ range (nW + nX), ((ip (rv j)) u / dd j) • rv j)) u ≤ ta * KE u + ka * (ip u) u + (YK (∑ j ∈ range (nW + nX), ((ip (rv j)) u / dd j) • rv j)) (∑ j ∈ range (nW + nX), ((ip (rv j)) u / dd j) • rv j)
  generalize YK _ _ = y at e f
  --> y : ℝ;  e : 0 ≤ ∑ i ∈ range (nW + nX), dd i * ((ip (rv i)) u / dd i) ^ 2 + 0 - y
  --> f : 2 * (ip (∑ j ∈ range (nW + nX), ((ip (rv j)) u / dd j) • rv j)) u ≤ ta * KE u + ka * (ip u) u + y
  have g1 (a b : ℝ) : b*(a/b)^2 = a^2/b := by field_simp
  have g2 (a b : ℝ) : a/b*a = a^2/b := by ring
  have g3 (k) : ip (rv (nW+k)) u^2/dd (nW+k) = (∑ i ∈ range nM, XX k i*ip (qq i) u)^2 := by simp [rv, dd]
  simp only [map_sum, map_smul, LinearMap.sum_apply, LinearMap.smul_apply, smul_eq_mul, g1, g2, ta, ka] at e f
  --> e : 0 ≤ ∑ x ∈ range (nW + nX), (ip (rv x)) u ^ 2 / dd x + 0 - y
  --> f : 2 * ∑ x ∈ range (nW + nX), (ip (rv x)) u ^ 2 / dd x ≤ (tau - dl) * KE u + (-mu - k0) * (ip u) u + y
  simp only [sum_range_add, g3] at e f
  --> e : 0 ≤ ∑ x ∈ range nW, (ip (rv x)) u ^ 2 / dd x + ∑ x ∈ range nX, (∑ i ∈ range nM, XX x i * (ip (qq i)) u) ^ 2 + 0 - y
  --> f : 2 * (∑ x ∈ range nW, (ip (rv x)) u ^ 2 / dd x + ∑ x ∈ range nX, (∑ i ∈ range nM, XX x i * (ip (qq i)) u) ^ 2) ≤ …
  rw [Hsq]; /-> ⊢ ∑ k ∈ range nG, (ip (gq k)) u ^ 2 ≤ tau * KE u - mu * (ip u) u + (ip u) ((ml VV) u) + ∑ m ∈ range nH, (ip (qq m)) u * (ip (qq (nH + m))) u -/ linarith
lemma zzf (i m) : zz i m = ip (qq m) (ph 0 i) := by
  have e (a) : OB m a = ip (qq m) (bf 0 a) := by simp [OB, ← PLf, Op3, qq, fn, fr]
  simp [zz, e, ph]
lemma Hph (i) : Hs (ph 0 i) = Hl (ph 0 i)+∑ m ∈ range nM, gh i m•qq m := by simp only [Hsa, gh, zzf]
lemma Tph (T : S →L[ℝ] S) (s i) : T (ph s i) = ∑ a ∈ range (nB s), CO s i a•T (bf s a) := by simp [ph]
lemma zgf (i k) : zg i k = ip (gq k) (ph 0 i) := by simp [zg, gq, zzf]
def rr (i : ℕ) : S := Hl (ph 0 i)+∑ m ∈ range nM, gg i m•qq m
lemma rre (i) : Hs (ph 0 i) = rr i+∑ k ∈ range nG, (zg i k+CG i k)•gq k := by
  simp only [Hph, rr, gg, sub_smul, sum_sub_distrib, sum_smul, gq, smul_sum, mul_smul]; rw [sum_comm]; /-> ⊢ Hl (ph 0 i) + ∑ m ∈ range nM, gh i m • qq m = Hl (ph 0 i) + (∑ x ∈ range nM, gh i x • qq x - ∑ y ∈ range nG, ∑ x ∈ range nM, (zg i y + CG i y) • GQ y x • qq x) + ∑ k ∈ range nG, ∑ x ∈ range nM, (zg i k + CG i k) • GQ k x • qq x -/ abel
lemma surj (n) (l φ : ℕ → S) (h : ∀ x : ℕ → ℝ, (∀ k < n, ip (l k) (∑ i ∈ range n, x i•φ i) = 0) → ∑ i ∈ range n, x i^2 ≤ 0) (u) :
    ∃ x : ℕ → ℝ, ∀ k < n, ip (l k) (u-∑ i ∈ range n, x i•φ i) = 0 := by
  let P := Fintype.linearCombination ℝ fun i : Fin n => φ i
  let L : S →ₗ[ℝ] Fin n → ℝ := LinearMap.pi fun i => ip (l i)
  let X (x : Fin n → ℝ) (i : ℕ) := if h : i < n then x ⟨i,h⟩ else 0
  have p (x) : ∑ i ∈ range n, X x i•φ i = P x := by simp [X, P, sum_range, Fintype.linearCombination_apply]
  have inj : Injective (L ∘ₗ P) := (injective_iff_map_eq_zero _).2 fun x e => by
    --> x : Fin n → ℝ;  e : (L ∘ₗ P) x = 0  ⊢ x = 0
    have := (sum_eq_zero_iff_of_nonneg fun i _ => sq_nonneg (X x i)).1 (le_antisymm (h _ fun k hk => by rw [p]; exact congrFun e ⟨k,hk⟩) (by positivity))
    --> this : ∀ i ∈ range n, X x i ^ 2 = 0
    ext i; /-> i : Fin n  ⊢ x i = 0 i -/ simpa [X] using this i
  obtain ⟨x,e⟩ := LinearMap.injective_iff_surjective.1 inj (L u)
  --> x : Fin n → ℝ;  e : (L ∘ₗ P) x = L u
  exact ⟨X x, fun k hk => by rw [p, map_sub, sub_eq_zero]; /-> k : ℕ;  hk : k < n  ⊢ (ip (l k)) u = (ip (l k)) (P x) -/ exact (congrFun e ⟨k,hk⟩).symm⟩
lemma ngt (F : Facts) (x : ℕ → ℝ) : ip (∑ i ∈ range nO, x i•ph 0 i) (Hs (∑ i ∈ range nO, x i•ph 0 i))+∑ i ∈ range nO, x i^2+∑ k ∈ range nG, (∑ i ∈ range nO, CG i k*x i)^2 ≤ ∑ k ∈ range nG, ip (gq k) (∑ i ∈ range nO, x i•ph 0 i)^2 := by
  have p := F.2.2.2.2.2.2.2.2.2.2.2.2.2.2.2.2.1 x
  have a (a b) : HM a b = ip (bf 0 a) (Hl (bf 0 b)) := by simp [HM, T1, ← LOf, Op3, Hla]
  have b (i j) : ∑ a ∈ range (nB 0), CO 0 i a*∑ b ∈ range (nB 0), CO 0 j b*HM a b+∑ m ∈ range nM, gh j m*zz i m = ip (ph 0 i) (Hs (ph 0 j)) := by
    rw [Hph, map_add]; refine congrArg₂ (·+·) ?_ (by simp [zzf, ips (qq _)])
    --> ⊢ ∑ a ∈ range (nB 0), CO 0 i a * ∑ b ∈ range (nB 0), CO 0 j b * HM a b = (ip (ph 0 i)) (Hl (ph 0 j))
    rw [Tph, ph, bss]; /-> ⊢ … = ∑ i_1 ∈ range (nB 0), CO 0 i i_1 * ∑ j_1 ∈ range (nB 0), CO 0 j j_1 * (ip (bf 0 i_1)) (Hl (bf 0 j_1)) -/ simp only [a]
  simp only [b] at p
  simp only [mul_add, add_mul, sum_add_distrib, mul_sub, sub_mul, sum_sub_distrib, pdg _ _ fun _ => -1, pbs, psq] at p
  --> p : 0 ≤ ∑ i ∈ range nO, -1 * x i ^ 2 + ∑ k ∈ range nG, (∑ i ∈ range nO, zg i k * x i) ^ 2 - ∑ k ∈ range nG, (∑ i ∈ range nO, CG i k * x i) ^ 2 - (ip (∑ i ∈ range nO, x i • ph 0 i)) (∑ i ∈ range nO, x i • Hs (ph 0 i))
  rw [← mul_sum] at p
  --> p : 0 ≤ -1 * ∑ i ∈ range nO, x i ^ 2 + … - … - …
  simp only [show ∀ k, ∑ i ∈ range nO, zg i k*x i = ip (gq k) (∑ i ∈ range nO, x i•ph 0 i) by simp [zgf, mul_comm]] at p
  --> p : 0 ≤ -1 * ∑ i ∈ range nO, x i ^ 2 + ∑ x_1 ∈ range nG, (ip (gq x_1)) (∑ i ∈ range nO, x i • ph 0 i) ^ 2 - … - …
  rw [map_sum Hs]; simp only [map_smul]; /-> ⊢ (ip (∑ i ∈ range nO, x i • ph 0 i)) (∑ x_1 ∈ range nO, x x_1 • Hs (ph 0 x_1)) + ∑ i ∈ range nO, x i ^ 2 + … ≤ … -/ linarith
lemma one (F : Facts) (u) : 0 ≤ ip u (Hs u)+∑ i ∈ range nO, ip (rr i) u^2 := by
  obtain ⟨x,h⟩ := surj nO (fun k => ∑ j ∈ range (nW+nX), (LL j k/dd j)•rv j) (ph 0) (fun x h => by
    --> x : ℕ → ℝ
    --> h : ∀ k < nO, (ip (∑ j ∈ range (nW + nX), (LL j k / dd j) • rv j)) (∑ i ∈ range nO, x i • ph 0 i) = 0
    --> ⊢ ∑ i ∈ range nO, x i ^ 2 ≤ 0
    linarith [rough F _ h, ngt F x, show 0 ≤ ∑ k ∈ range nG, (∑ i ∈ range nO, CG i k*x i)^2 by positivity]) u
  --> x : ℕ → ℝ
  --> h : ∀ k < nO, (ip (∑ j ∈ range (nW + nX), (LL j k / dd j) • rv j)) (u - ∑ i ∈ range nO, x i • ph 0 i) = 0
  have a := rough F _ h
  --> a : ∑ k ∈ range nG, (ip (gq k)) (u - ∑ i ∈ range nO, x i • ph 0 i) ^ 2 ≤ (ip (u - ∑ i ∈ range nO, x i • ph 0 i)) (Hs (u - ∑ i ∈ range nO, x i • ph 0 i))
  have b := ngt F x
  --> b : (ip (∑ i ∈ range nO, x i • ph 0 i)) (Hs (∑ i ∈ range nO, x i • ph 0 i)) + ∑ i ∈ range nO, x i ^ 2 + ∑ k ∈ range nG, (∑ i ∈ range nO, CG i k * x i) ^ 2 ≤ ∑ k ∈ range nG, (ip (gq k)) (∑ i ∈ range nO, x i • ph 0 i) ^ 2
  have c : ip u (Hs (∑ i ∈ range nO, x i•ph 0 i)) = ∑ i ∈ range nO, x i*ip (rr i) u+∑ k ∈ range nG, (ip (gq k) (∑ i ∈ range nO, x i•ph 0 i)+∑ i ∈ range nO, CG i k*x i)*ip (gq k) u := by
    simp only [map_sum, map_smul, rre, map_add, smul_eq_mul, mul_add, ← zgf]
    --> ⊢ ∑ x_1 ∈ range nO, (x x_1 * (ip u) (rr x_1) + x x_1 * ∑ x ∈ range nG, (zg x_1 x + CG x_1 x) * (ip u) (gq x)) = ∑ i ∈ range nO, x i * (ip (rr i)) u + ∑ x_1 ∈ range nG, (∑ x_2 ∈ range nO, x x_2 * zg x_2 x_1 + ∑ i ∈ range nO, CG i x_1 * x i) * (ip (gq x_1)) u
    rw [sum_add_distrib]; simp only [ips u, ← sum_add_distrib (f := fun i => x i*zg i _), sum_mul, mul_sum]
    --> ⊢ ∑ x_1 ∈ range nO, x x_1 * (ip (rr x_1)) u + ∑ x_1 ∈ range nO, ∑ i ∈ range nG, x x_1 * ((zg x_1 i + CG x_1 i) * (ip (gq i)) u) = ∑ x_1 ∈ range nO, x x_1 * (ip (rr x_1)) u + ∑ x_1 ∈ range nG, ∑ i ∈ range nO, (x i * zg i x_1 + CG i x_1 * x i) * (ip (gq x_1)) u
    rw [sum_comm]; congr! 3; /-> x✝¹ : ℕ;  a✝¹ : x✝¹ ∈ range nG;  x✝ : ℕ;  a✝ : x✝ ∈ range nO  ⊢ x x✝ * ((zg x✝ x✝¹ + CG x✝ x✝¹) * (ip (gq x✝¹)) u) = (x x✝ * zg x✝ x✝¹ + CG x✝ x✝¹ * x x✝) * (ip (gq x✝¹)) u -/ ring
  generalize ∑ i ∈ range nO, x i•ph 0 i = v at a b c
  --> v : S;  a : ∑ k ∈ range nG, (ip (gq k)) (u - v) ^ 2 ≤ (ip (u - v)) (Hs (u - v))
  --> b : (ip v) (Hs v) + ∑ i ∈ range nO, x i ^ 2 + … ≤ ∑ k ∈ range nG, (ip (gq k)) v ^ 2
  --> c : (ip u) (Hs v) = ∑ i ∈ range nO, x i * (ip (rr i)) u + ∑ k ∈ range nG, ((ip (gq k)) v + ∑ i ∈ range nO, CG i k * x i) * (ip (gq k)) u
  simp only [map_sub, LinearMap.sub_apply, Hss v u] at a
  --> a : ∑ x ∈ range nG, ((ip (gq x)) u - (ip (gq x)) v) ^ 2 ≤ (ip u) (Hs u) - (ip u) (Hs v) - ((ip u) (Hs v) - (ip v) (Hs v))
  have d := sum_le_sum fun i (_ : i ∈ range nO) => show 0 ≤ x i^2+2*(x i*ip (rr i) u)+ip (rr i) u^2 by linarith [sq_nonneg (x i+ip (rr i) u)]
  --> d : ∑ i ∈ range nO, 0 ≤ ∑ i ∈ range nO, (x i ^ 2 + 2 * (x i * (ip (rr i)) u) + (ip (rr i)) u ^ 2)
  have q (a b c : ℝ) : b^2 ≤ (a-b)^2+c^2+2*((b+c)*a) := by linarith [sq_nonneg (a+c)]
  have e := sum_le_sum fun k (_ : k ∈ range nG) => q (ip (gq k) u) (ip (gq k) v) (∑ i ∈ range nO, CG i k*x i)
  --> e : ∑ i ∈ range nG, (ip (gq i)) v ^ 2 ≤ ∑ i ∈ range nG, (((ip (gq i)) u - (ip (gq i)) v) ^ 2 + (∑ i_1 ∈ range nO, CG i_1 i * x i_1) ^ 2 + 2 * (((ip (gq i)) v + ∑ i_1 ∈ range nO, CG i_1 i * x i_1) * (ip (gq i)) u))
  simp only [sum_add_distrib, ← mul_sum, sum_const_zero] at d e
  --> d : 0 ≤ ∑ x_1 ∈ range nO, x x_1 ^ 2 + 2 * ∑ i ∈ range nO, x i * (ip (rr i)) u + ∑ x ∈ range nO, (ip (rr x)) u ^ 2
  --> e : ∑ i ∈ range nG, (ip (gq i)) v ^ 2 ≤ ∑ x ∈ range nG, ((ip (gq x)) u - (ip (gq x)) v) ^ 2 + ∑ x_1 ∈ range nG, (∑ i ∈ range nO, CG i x_1 * x i) ^ 2 + 2 * ∑ i ∈ range nG, … * (ip (gq i)) u
  linarith
lemma R1f : R1 = ∑ i ∈ range nO, ip (∑ m ∈ range nM, gg i m•qq m) (Hl (ph 0 i)) := by
  have a (m k r) : X1 m k r = ip (pg k) (Op r (∑ a ∈ range (nB 0), GB m a•bf 0 a)) := by simp [X1, PLf, p3r]
  have b (m) : ∑ a ∈ range (nB 0), GB m a•bf 0 a = ∑ i ∈ range nO, gg i m•ph 0 i := by
    simp only [GB, ph, sum_smul, smul_sum, mul_smul]; /-> ⊢ ∑ a ∈ range (nB 0), ∑ x ∈ range nO, gg x m • CO 0 x a • bf 0 a = ∑ i ∈ range nO, ∑ x ∈ range (nB 0), gg i m • CO 0 i x • bf 0 x -/ exact sum_comm
  have c (m v) : ∑ k ∈ range (ln (14+m)), Wt (off (14+m)+k)*∑ r ∈ range nR, ow r*ip (pg (off (14+m)+k)) (Op r v) = ip (qq m) (Hl v) := by rw [Hla, qq, fn, fr, bss]
  simp only [R1, a, b, c]; simp; /-> ⊢ ∑ x ∈ range nM, ∑ x_1 ∈ range nO, gg x_1 x * (ip (qq x)) (Hl (ph 0 x_1)) = ∑ x ∈ range nO, ∑ x_1 ∈ range nM, gg x x_1 * (ip (qq x_1)) (Hl (ph 0 x)) -/ exact sum_comm
lemma R2f (F : Facts) : R2 = ∑ i ∈ range nO, ip (Hl (ph 0 i)) (Hl (ph 0 i)) := by
  have p := F.2.2.2.2.2.2.2.2.2.2.2.2.2.2.2.2.2.1
  --> p : ∀ a < nB 0, be a ≤ nB 0 ∧ ∀ b < nB 0, bs a ≤ b ∧ b < be a ∨ DM a b = 0
  have a (r q) : X2 r q = ∑ i ∈ range nO, ip (Op r (ph 0 i)) (Op q (ph 0 i)) := by
    have sy (d l m) : (if oe r d = oe q d ∧ m < l then (if oe r d = oe q d ∧ l < m then 0 else LO 0 r q d m l) else (if oe r d = oe q d ∧ m < l then 0 else LO 0 r q d l m)) = LO 0 r q d l m := by
      split_ifs with h k
      --> h : oe r d = oe q d ∧ m < l;  k : oe r d = oe q d ∧ l < m  ⊢ 0 = LO 0 r q d l m
      · omega
      --> h : oe r d = oe q d ∧ m < l;  k : ¬(oe r d = oe q d ∧ l < m)  ⊢ LO 0 r q d m l = LO 0 r q d l m
      · have z := LMI (add_nonneg (oa0 r d) (oa0 q d)) 0 d
        --> z : ∀ (l m e f : ℕ) (B E : ℝ), HI (fun x => QE (oa r d + oa q d) B E x * LF 0 d l e x * LF 0 d m f x) (LM 0 d l m e f (oa r d + oa q d) B E)
        rw [LO, LO, h.1, ← (z ..).2, ← (z ..).2]; congr 1; ext x; /-> x : ℝ  ⊢ (fun x => QE (oa r d + oa q d) (ob r d + ob q d) (oc r d + oc q d) x * LF 0 d m (oe q d) x * LF 0 d l (oe q d) x) x = (fun x => QE (oa r d + oa q d) (ob r d + ob q d) (oc r d + oc q d) x * LF 0 d l (oe q d) x * LF 0 d m (oe q d) x) x -/ ring
      --> h : ¬(oe r d = oe q d ∧ m < l)  ⊢ LO 0 r q d l m = LO 0 r q d l m
      · rfl
    simp only [Tph, bss, dms, LOf, p3r, X2, sy]
    --> ⊢ ∑ x ∈ range (nB 0), ∑ x_1 ∈ range (be x - bs x), DM x (bs x + x_1) * (LO 0 r q 0 (li 0 x 0) (li 0 (bs x + x_1) 0) * LO 0 r q 1 (li 0 x 1) (li 0 (bs x + x_1) 1) * LO 0 r q 2 (li 0 x 2) (li 0 (bs x + x_1) 2)) = ∑ a ∈ range (nB 0), ∑ b ∈ range (nB 0), (∑ i ∈ range nO, CO 0 i a * CO 0 i b) * (LO 0 r q 0 (li 0 a 0) (li 0 b 0) * LO 0 r q 1 (li 0 a 1) (li 0 b 1) * LO 0 r q 2 (li 0 a 2) (li 0 b 2))
    refine sum_congr rfl fun a h => ?_
    --> a : ℕ;  h : a ∈ range (nB 0)
    --> ⊢ ∑ x ∈ range (be a - bs a), DM a (bs a + x) * (LO 0 r q 0 (li 0 a 0) (li 0 (bs a + x) 0) * LO 0 r q 1 (li 0 a 1) (li 0 (bs a + x) 1) * LO 0 r q 2 (li 0 a 2) (li 0 (bs a + x) 2)) = …
    obtain ⟨l,z⟩ := p a (mem_range.1 h)
    --> l : be a ≤ nB 0;  z : ∀ b < nB 0, bs a ≤ b ∧ b < be a ∨ DM a b = 0
    rw [← sum_subset (s₁ := Ico (bs a) (be a)) (s₂ := range (nB 0)) (by intro b; simp; omega), sum_Ico_eq_sum_range]; /-> ⊢ … = ∑ k ∈ range (be a - bs a), (∑ i ∈ range nO, CO 0 i a * CO 0 i (bs a + k)) * (LO 0 r q 0 (li 0 a 0) (li 0 (bs a + k) 0) * LO 0 r q 1 (li 0 a 1) (li 0 (bs a + k) 1) * LO 0 r q 2 (li 0 a 2) (li 0 (bs a + k) 2)) -/ rfl
    --> ⊢ ∀ x ∈ range (nB 0), x ∉ Ico (bs a) (be a) → (∑ i ∈ range nO, CO 0 i a * CO 0 i x) * (LO 0 r q 0 (li 0 a 0) (li 0 x 0) * LO 0 r q 1 (li 0 a 1) (li 0 x 1) * LO 0 r q 2 (li 0 a 2) (li 0 x 2)) = 0
    exact fun b h n => mul_eq_zero_of_left ((z b (mem_range.1 h)).resolve_left (by rwa [mem_Ico] at n)) _
  have b (v : ℕ → S) (n) : ip (∑ r ∈ range n, ow r•v r) (∑ r ∈ range n, ow r•v r) = ∑ r ∈ range n, (2*∑ q ∈ range r, ow r*ow q*ip (v r) (v q)+ow r*ow r*ip (v r) (v r)) := by
    induction n with
    --> ⊢ (ip (∑ r ∈ range 0, ow r • v r)) (∑ r ∈ range 0, ow r • v r) = ∑ r ∈ range 0, …
    | zero => simp
    | succ n h =>
      --> h : (ip (∑ r ∈ range n, ow r • v r)) (∑ r ∈ range n, ow r • v r) = ∑ r ∈ range n, (2 * ∑ q ∈ range r, ow r * ow q * (ip (v r)) (v q) + ow r * ow r * (ip (v r)) (v r))
      --> ⊢ (ip (∑ r ∈ range (n + 1), ow r • v r)) (∑ r ∈ range (n + 1), ow r • v r) = ∑ r ∈ range (n + 1), …
      simp only [sum_range_succ, map_add, LinearMap.add_apply, h]; rw [ips (∑ _ ∈ _, _)]
      --> ⊢ ∑ r ∈ range n, … + (ip (ow n • v n)) (∑ r ∈ range n, ow r • v r) + ((ip (ow n • v n)) (∑ x ∈ range n, ow x • v x) + (ip (ow n • v n)) (ow n • v n)) = ∑ r ∈ range n, (2 * ∑ q ∈ range r, ow r * ow q * (ip (v r)) (v q) + ow r * ow r * (ip (v r)) (v r)) + (2 * ∑ q ∈ range n, ow n * ow q * (ip (v n)) (v q) + ow n * ow n * (ip (v n)) (v n))
      simp only [map_smul, LinearMap.smul_apply]; simp only [map_sum, map_smul, LinearMap.smul_apply, smul_eq_mul, mul_assoc, ← mul_sum]; ring
  simp only [Hla, b, R2, a]; rw [sum_comm]; refine sum_congr rfl fun r _ => ?_
  --> r : ℕ;  x✝ : r ∈ range nR
  --> ⊢ 2 * ∑ x ∈ range r, ow r * ow x * ∑ i ∈ range nO, (ip ((Op r) (ph 0 i))) ((Op x) (ph 0 i)) + ow r * ow r * ∑ i ∈ range nO, (ip ((Op r) (ph 0 i))) ((Op r) (ph 0 i)) = ∑ x ∈ range nO, (2 * ∑ q ∈ range r, ow r * ow q * (ip ((Op r) (ph 0 x))) ((Op q) (ph 0 x)) + ow r * ow r * (ip ((Op r) (ph 0 x))) ((Op r) (ph 0 x)))
  rw [sum_add_distrib, ← mul_sum, ← mul_sum, sum_comm]; /-> ⊢ … = 2 * ∑ y ∈ range r, ∑ x ∈ range nO, ow r * ow y * (ip ((Op r) (ph 0 x))) ((Op y) (ph 0 x)) + ow r * ow r * ∑ i ∈ range nO, (ip ((Op r) (ph 0 i))) ((Op r) (ph 0 i)) -/ simp only [mul_sum]
lemma Elf (F : Facts) : Elow = Ecst+22*mu-2*∑ i ∈ range nO, ip (rr i) (rr i) := by
  simp only [Elow, R1f, R2f F, rr, map_add, LinearMap.add_apply, bss, SQf, sum_add_distrib, ips (Hl _) (∑ _ ∈ _, _)]; ring
lemma oneN (F : Facts) {ψ : NS Space 22} (s : Sm ψ.1) (c : HasCompactSupport ψ.1) (i) :
    mu*B ψ ψ ≤ tau*Ti i ψ.1+B (Mu i VV ψ) ψ+∑ m ∈ range nH, B ψ (E i (qq m) (qq (nH+m)) ψ)+∑ k ∈ range nO, B ψ (E i (rr k) (rr k) ψ) := by
  refine (((BI ..).sl i).mul _).le ((((((TI s c i).sl i).mul _).add ((BI ..).sl i)).add (HI.sum _ fun _ _ => Esl ..)).add (HI.sum _ fun _ _ => Esl ..)) fun x => ?_
  --> x : Fin 22 → Space  ⊢ (long)
  let u : S := (c.comp_isClosedEmbedding (isClosedEmbedding_update x i)).toSchwartzMap (s.comp (contDiff_update _ x i))
  have ua (y) : ψ.1 (update x i y) = u y := rfl
  have d (k y) : D i k ψ.1 (update x i y) = pd k u y := by
    refine (Dl s ..).unique (HasDerivAt.congr_of_eventuallyEq ((u.hasFDerivAt y).hasLineDerivAt (ee k)) (.of_forall fun t => congrArg ψ.1 ?_))
    --> t : ℝ  ⊢ update x i y + t • ev i k = update x i (y + t • ee k)
    ext1 j; /-> j : Fin 22  ⊢ (update x i y + t • ev i k) j = update x i (y + t • ee k) j -/ by_cases h : j = i <;> simp [h, ev, ee]
  have v : ∫ y, VV y*u y*u y = ip u (ml VV u) := ips (ml VV u) u
  have o := mul_nonneg (rho0 (x i)) (one F u)
  --> o : 0 ≤ rho (x i) * ((ip u) (Hs u) + ∑ i ∈ range nO, (ip (rr i)) u ^ 2)  ⊢ (long)
  rw [Hsq] at o
  --> o : 0 ≤ rho (x i) * (tau * KE u - mu * (ip u) u + (ip u) ((ml VV) u) + ∑ m ∈ range nH, (ip (qq m)) u * (ip (qq (nH + m))) u + ∑ i ∈ range nO, (ip (rr i)) u ^ 2)
  --> ⊢ (long)
  simp only [Mu, update_self, ua, d, sq, v, ← ipd, (KEI u).2, ← mul_sum] at o ⊢
  --> o : 0 ≤ rho (x i) * (… + ∑ x ∈ range nO, (ip (rr x)) u * (ip (rr x)) u)
  --> ⊢ mu * (rho (x i) * (ip u) u) ≤ tau * (rho (x i) * KE u) + rho (x i) * (ip u) ((ml VV) u) + rho (x i) * ∑ i ∈ range nH, (ip (qq i)) u * (ip (qq (nH + i))) u + rho (x i) * ∑ i ∈ range nO, (ip (rr i)) u * (ip (rr i)) u
  linarith
end Q
end
noncomputable section
open MeasureTheory Finset Function Real SchwartzMap
set_option maxHeartbeats 400000
namespace Q
open Numerics
def KB : (ℕ → S) →ₗ[ℝ] (ℕ → S) →ₗ[ℝ] ℝ := ∑ j ∈ range (ln 7), kap j•(ip (X:=Space)).compl₁₂ (.proj j) (.proj j)
lemma KBa (f g) : KB f g = ∑ j ∈ range (ln 7), kap j*ip (f j) (g j) := by simp [KB]
lemma KBs (f g) : KB f g = KB g f := by simp only [KBa, ips (f _)]
def Ph (x : Space) (j : ℕ) : S := (∏ d : Fin 3, G (ha j d) (Cc (off 7+j) d) (x d))•gs (fun d => hb j d) x
def el (k : ℕ) : ℕ → S := Pi.single (ch k) (gs (fun d => fe k d) fun d => fq k d)
def uf (f) := ∑ k ∈ range (ln f), fm (off f+k)•el (off f+k)
lemma hb0 (F : Facts) {j} (h : j < ln 7) (d : Fin 3) : 0 < hb j d := (F.2.2.2.2.2.2.1 j h).2.2 d d.2
lemma kz (F : Facts) {j} (h : j < ln 7) : 0 < ∏ d : Fin 3, √(π/(hb j d+hb j d)) := prod_pos fun d _ => by have := hb0 F h d; /-> this : 0 < hb j ↑d  ⊢ 0 < √(π / (hb j ↑d + hb j ↑d)) -/ positivity
lemma kap0 (F : Facts) {j} (h : j < ln 7) : 0 < kap j := by
  rw [kap, prod_range]; /-> ⊢ 0 < -2 * Wt (off 7 + j) / ∏ i, √(PI / (hb j ↑i + hb j ↑i)) -/ exact div_pos (by linarith [(F.2.2.2.2.2.2.1 j h).2.1]) (kz F h)
lemma KB0 (F : Facts) (f) : 0 ≤ KB f f := by rw [KBa]; /-> ⊢ 0 ≤ ∑ j ∈ range (ln 7), kap j * (ip (f j)) (f j) -/ exact sum_nonneg fun j h => mul_nonneg (kap0 F (mem_range.1 h)).le (ip0 _)
lemma KPP (F : Facts) (x y) : KB (Ph x) (Ph y) = ∑ j ∈ range (ln 7), -2*Wt (off 7+j)*pg (off 7+j) ((1/2:ℝ)•(x+y))*exp (-Aa (off 10+sc j) 0*‖x-y‖^2) := by
  rw [KBa]; refine sum_congr rfl fun j h => ?_
  --> j : ℕ;  h : j ∈ range (ln 7)  ⊢ kap j * (ip (Ph x j)) (Ph y j) = …
  rw [mem_range] at h
  --> h : j < ln 7
  have e : pg (off 7+j) ((1/2:ℝ)•(x+y))*exp (-Aa (off 10+sc j) 0*‖x-y‖^2) = ∏ d : Fin 3, G (ha j d) (Cc (off 7+j) d) (x d)*G (ha j d) (Cc (off 7+j) d) (y d)*G (hb j d*hb j d/(hb j d+hb j d)) (x d) (y d) := by
    rw [pga, ← G3i, G3, ← prod_mul_distrib]; refine prod_congr rfl fun d _ => ?_
    --> d : Fin 3;  x✝ : d ∈ univ
    --> ⊢ G (Aa (off 7 + j) ↑d) (Cc (off 7 + j) ↑d) (((1 / 2) • (x + y)).ofLp d) * G (Aa (off 10 + sc j) 0) (y.ofLp d) (x.ofLp d) = …
    have := hb0 F h d
    --> this : 0 < hb j ↑d
    rw [show hb j d*hb j d/(hb j d+hb j d) = hb j d/2 by field_simp; /-> ⊢ 2 = 1 + 1 -/ ring]
    --> ⊢ … = … * G (hb j ↑d / 2) (x.ofLp d) (y.ofLp d)
    simp [G, ← exp_add, hb, ha]; /-> ⊢ -(Aa (off 7 + j) ↑d * (2⁻¹ * x.ofLp d + 2⁻¹ * y.ofLp d - Cc (off 7 + j) ↑d) ^ 2) + -(Aa (off 10 + sc j) 0 * (x.ofLp d - y.ofLp d) ^ 2) = -(Aa (off 7 + j) ↑d / 2 * (x.ofLp d - Cc (off 7 + j) ↑d) ^ 2) + -(Aa (off 7 + j) ↑d / 2 * (y.ofLp d - Cc (off 7 + j) ↑d) ^ 2) + -((2 * Aa (off 10 + sc j) 0 - Aa (off 7 + j) ↑d / 2) / 2 * (y.ofLp d - x.ofLp d) ^ 2) -/ ring
  rw [mul_assoc, e]
  --> ⊢ kap j * (ip (Ph x j)) (Ph y j) = -2 * Wt (off 7 + j) * ∏ d, G (ha j ↑d) (Cc (off 7 + j) ↑d) (x.ofLp d) * G (ha j ↑d) (Cc (off 7 + j) ↑d) (y.ofLp d) * G (hb j ↑d * hb j ↑d / (hb j ↑d + hb j ↑d)) (x.ofLp d) (y.ofLp d)
  simp only [Ph, map_smul, LinearMap.smul_apply, ipg (hb0 F h) (hb0 F h), I2, prod_mul_distrib, kap, prod_range, PI, smul_eq_mul]
  have := kz F h
  --> this : 0 < ∏ d, √(π / (hb j ↑d + hb j ↑d))  ⊢ (long)
  generalize ∏ d : Fin 3, √(π/(hb j d+hb j d)) = z at *
  --> z : ℝ;  this : 0 < z  ⊢ (long)
  linear_combination (norm := skip) 0*e; rw [div_mul_eq_mul_div, div_eq_mul_inv]; grind
lemma Kd (F : Facts) (x) : KB (Ph x) (Ph x) = -2*fn 7 x := by
  rw [KPP F, show (1/2:ℝ)•(x+x) = x by module]; /-> ⊢ ∑ j ∈ range (ln 7), -2 * Wt (off 7 + j) * (pg (off 7 + j)) x * rexp (-Aa (off 10 + sc j) 0 * ‖x - x‖ ^ 2) = -2 * (fn 7) x -/ simp [fn, fra, mul_sum, mul_assoc]
lemma Kl (F : Facts) (x y) : KB (Ph x) (Ph y) ≤ rad 10 ‖x-y‖ := by
  rw [KPP F, ← sum_fiberwise_of_maps_to (g := sc) (t := range (ln 10)) fun j h => mem_range.2 (F.2.2.2.2.2.2.1 j (mem_range.1 h)).1]
  --> ⊢ ∑ j ∈ range (ln 10), ∑ i ∈ range (ln 7) with sc i = j, -2 * Wt (off 7 + i) * (pg (off 7 + i)) ((1 / 2) • (x + y)) * rexp (-Aa (off 10 + sc i) 0 * ‖x - y‖ ^ 2) ≤ rad 10 ‖x - y‖
  refine sum_le_sum fun t h => ?_
  --> t : ℕ;  h : t ∈ range (ln 10)
  --> ⊢ ∑ i ∈ range (ln 7) with sc i = t, … ≤ |Wt (off 10 + t)| * rexp (-Aa (off 10 + t) 0 * ‖x - y‖ ^ 2)
  generalize (1/2:ℝ)•(x+y) = z
  --> z : Space  ⊢ ∑ i ∈ range (ln 7) with sc i = t, -2 * Wt (off 7 + i) * (pg (off 7 + i)) z * … ≤ …
  have := grid F (t := t+2) (by simpa using h) z
  --> this : 0 ≤ gk (t + 2) + ∑ k ∈ range (gl (t + 2)), cf (t + 2) k * (pg (go (t + 2) + k)) z
  simp [gk, gl, cf, go, ← sum_filter] at this
  --> this : 0 ≤ |Wt (off 10 + t)| + ∑ a ∈ range (ln 7) with sc a = t, 2 * Wt (off 7 + a) * (pg (off 7 + a)) z
  rw [sum_congr rfl fun j h => by rw [(mem_filter.1 h).2], ← sum_mul]; gcongr
  --> ⊢ ∑ i ∈ range (ln 7) with sc i = t, -2 * Wt (off 7 + i) * (pg (off 7 + i)) z ≤ |Wt (off 10 + t)|
  simp only [neg_mul, sum_neg_distrib]; /-> ⊢ -∑ x ∈ range (ln 7) with sc x = t, 2 * Wt (off 7 + x) * (pg (off 7 + x)) z ≤ |Wt (off 10 + t)| -/ linarith
def OK (k) := ch k < ln 7 ∧ ∀ d < 3, 0 < fp k d ∧ fp k d < hb (ch k) d
lemma okk {f k} (h : okF f = 1) (l : k ∈ range (ln f)) : OK (off f+k) := if1 h k (mem_range.1 l)
lemma OK.e {k} (h : OK k) (d : Fin 3) : 0 < fe k d := by
  obtain ⟨a,b⟩ := h.2 d d.2; /-> a : 0 < fp k ↑d;  b : fp k ↑d < hb (ch k) ↑d -/ exact div_pos (mul_pos (a.trans b) a) (sub_pos.2 b)
lemma OK.b {k} (h : OK k) (g) : KB (el k) g = kap (ch k)*ip (gs (fun d => fe k d) fun d => fq k d) (g (ch k)) := by
  rw [KBa, sum_eq_single_of_mem _ (mem_range.2 h.1) fun j _ n => by simp [el, n]]; /-> ⊢ kap (ch k) * (ip (el k (ch k))) (g (ch k)) = … -/ simp [el]
lemma grf {f g} (a : okF f = 1) (b : okF g = 1) : gr f g = KB (uf f) (uf g) := by
  rw [uf, uf, bss, gr]; congr! 4 with k hk l hl
  --> k : ℕ;  hk : k ∈ range (ln f);  l : ℕ;  hl : l ∈ range (ln g)
  --> ⊢ gr1 (off f + k) (off g + l) = (KB (el (off f + k))) (el (off g + l))
  have p := okk a hk; have q := okk b hl
  --> p : OK (off f + k);  q : OK (off g + l)
  rw [p.b, gr1, el, Pi.single_apply]; split_ifs
  --> h✝ : ch (off f + k) = ch (off g + l)
  --> ⊢ kap (ch (off f + k)) * ∏ d ∈ range 3, J2 (fe (off f + k) d) (fq (off f + k) d) (fe (off g + l) d) (fq (off g + l) d) = kap (ch (off f + k)) * (ip (gs (fun d => fe (off f + k) ↑d) fun d => fq (off f + k) ↑d)) (gs (fun d => fe (off g + l) ↑d) fun d => fq (off g + l) ↑d)
  · rw [ipg p.e q.e, prod_range]; /-> ⊢ kap (ch (off f + k)) * ∏ i, J2 (fe (off f + k) ↑i) (fq (off f + k) ↑i) (fe (off g + l) ↑i) (fq (off g + l) ↑i) = kap (ch (off f + k)) * ∏ d, I2 (fe (off f + k) ↑d) (fq (off f + k) ↑d) (fe (off g + l) ↑d) (fq (off g + l) ↑d) -/ rfl
  --> h✝ : ¬ch (off f + k) = ch (off g + l)
  --> ⊢ 0 = kap (ch (off f + k)) * (ip (gs (fun d => fe (off f + k) ↑d) fun d => fq (off f + k) ↑d)) 0
  · simp
lemma ufP (F : Facts) {f} (a : okF f = 1) (x) : KB (uf f) (Ph x) = fn f x := by
  simp only [uf, fn, fra, map_sum, map_smul, LinearMap.sum_apply, LinearMap.smul_apply, smul_eq_mul]
  --> ⊢ ∑ x_1 ∈ range (ln f), fm (off f + x_1) * (KB (el (off f + x_1))) (Ph x) = ∑ k ∈ range (ln f), Wt (off f + k) * (pg (off f + k)) x
  refine sum_congr rfl fun k hk => ?_
  --> k : ℕ;  hk : k ∈ range (ln f)
  --> ⊢ fm (off f + k) * (KB (el (off f + k))) (Ph x) = Wt (off f + k) * (pg (off f + k)) x
  have p := okk a hk
  --> p : OK (off f + k)
  generalize off f+k = l at p
  --> l : ℕ;  p : OK l  ⊢ fm l * (KB (el l)) (Ph x) = Wt l * (pg l) x
  rw [p.b, Ph, map_smul, ipg p.e (hb0 F p.1), smul_eq_mul, ← prod_mul_distrib, fm, prod_range, div_mul_eq_mul_div, div_eq_iff]
  --> ⊢ Wt l * (kap (ch l) * ∏ x_1, G (ha (ch l) ↑x_1) (Cc (off 7 + ch l) ↑x_1) (x.ofLp x_1) * I2 (fe l ↑x_1) (fq l ↑x_1) (hb (ch l) ↑x_1) (x.ofLp x_1)) = Wt l * (pg l) x * (kap (ch l) * ∏ i, Gn (ha (ch l) ↑i * fp l ↑i / Aa l ↑i) (Cc (off 7 + ch l) ↑i) (fq l ↑i) * √(PI / (hb (ch l) ↑i + fe l ↑i)))
  · rw [mul_assoc, mul_left_comm (pg l x), pga, ← prod_mul_distrib]; congr 2; refine prod_congr rfl fun d _ => ?_
    --> d : Fin 3;  x✝ : d ∈ univ
    --> ⊢ G (ha (ch l) ↑d) (Cc (off 7 + ch l) ↑d) (x.ofLp d) * I2 (fe l ↑d) (fq l ↑d) (hb (ch l) ↑d) (x.ofLp d) = G (Aa l ↑d) (Cc l ↑d) (x.ofLp d) * (Gn (ha (ch l) ↑d * fp l ↑d / Aa l ↑d) (Cc (off 7 + ch l) ↑d) (fq l ↑d) * √(PI / (hb (ch l) ↑d + fe l ↑d)))
    obtain ⟨u,v⟩ := p.2 d d.2
    --> u : 0 < fp l ↑d;  v : fp l ↑d < hb (ch l) ↑d
    have w := sub_pos.2 v; have b := u.trans v; have A := A0 l d
    --> w : 0 < hb (ch l) ↑d - fp l ↑d;  b : 0 < hb (ch l) ↑d;  A : 0 < Aa l ↑d
    have e1 : fe l d*hb (ch l) d/(fe l d+hb (ch l) d) = fp l d := by rw [div_eq_iff (add_pos (p.e d) b).ne', fe]; field_simp; /-> ⊢ hb (ch l) ↑d = fp l ↑d + (hb (ch l) ↑d - fp l ↑d) -/ ring
    have e2 : ha (ch l) d+fp l d = Aa l d := by simp [fp]
    rw [I2, e1, ← mul_assoc, GG (e2 ▸ A), e2, show (ha (ch l) d*Cc (off 7+ch l) d+fp l d*fq l d)/Aa l d = Cc l d by rw [fq]; field_simp; ring, GnG, PI, add_comm (fe _ _)]; /-> ⊢ G (ha (ch l) ↑d * fp l ↑d / Aa l ↑d) (Cc (off 7 + ch l) ↑d) (fq l ↑d) * G (Aa l ↑d) (Cc l ↑d) (x.ofLp d) * √(π / (hb (ch l) ↑d + fe l ↑d)) = G (Aa l ↑d) (Cc l ↑d) (x.ofLp d) * (G (ha (ch l) ↑d * fp l ↑d / Aa l ↑d) (Cc (off 7 + ch l) ↑d) (fq l ↑d) * √(π / (hb (ch l) ↑d + fe l ↑d))) -/ ring
  --> ⊢ kap (ch l) * ∏ i, Gn (ha (ch l) ↑i * fp l ↑i / Aa l ↑i) (Cc (off 7 + ch l) ↑i) (fq l ↑i) * √(PI / (hb (ch l) ↑i + fe l ↑i)) ≠ 0
  · exact (mul_pos (kap0 F p.1) (prod_pos fun d _ => mul_pos (G0 ..) (sqrt_pos.2 (div_pos pi_pos (add_pos (hb0 F p.1 d) (p.e d)))))).ne'
lemma ptw (F : Facts) (x : Cf) (p : ℝ) (y : ℕ → ℝ) : ∑ i, (fn 7 (x i)+fn 8 (x i))*p*p - gr 8 8/2*(p*p) +
    ∑ m ∈ range nK, ((∑ i, fn (Fi m) (x i)*p)*y m-KB (uf 8) (uf (Fi m))*(p*y m)-lam m/2*(y m*y m)) ≤ ∑ i, ∑ j ∈ Iio i, rad 10 ‖x i-x j‖*p^2 := by
  obtain ⟨⟨o8,om⟩,ps,-⟩ := F.2.2.2.2.2.2.2
  --> o8 : okF 8 = 1;  om : ∀ m < nK, okF (Fi m) = 1
  --> ps : psd nK fun i j => (if i = j then lam i else 0) - gr (Fi i) (Fi j)
  have om (m) (h : m ∈ range nK) := om m (mem_range.1 h)
  --> om : ∀ m ∈ range nK, okF (Fi m) = 1
  have a := ps y
  simp only [mul_sub, sub_mul, sum_sub_distrib, pdg] at a
  --> a : 0 ≤ ∑ i ∈ range nK, lam i * y i ^ 2 - ∑ x ∈ range nK, ∑ x_1 ∈ range nK, y x * gr (Fi x) (Fi x_1) * y x_1
  rw [sum_congr rfl (f := fun i => ∑ j ∈ _, _) fun i hi => sum_congr rfl fun j hj => by rw [grf (om i hi) (om j hj)], pbs] at a
  --> a : 0 ≤ ∑ i ∈ range nK, lam i * y i ^ 2 - (KB (∑ i ∈ range nK, y i • uf (Fi i))) (∑ i ∈ range nK, y i • uf (Fi i))
  set U := ∑ i ∈ range nK, y i•uf (Fi i) with hU
  obtain ⟨X,hX⟩ : ∃ X, X = ∑ i, Ph (x i) := ⟨_,rfl⟩
  have b := KB0 F (p•X-p•uf 8-U)
  --> b : 0 ≤ (KB (p • X - p • uf 8 - U)) (p • X - p • uf 8 - U)
  simp only [map_sub, map_smul, LinearMap.sub_apply, LinearMap.smul_apply, smul_eq_mul, KBs X U, KBs X (uf 8), KBs U (uf 8), ← grf o8 o8] at b
  --> b : 0 ≤ p * (p * (KB X) X - p * (KB (uf 8)) X - (KB U) X) - p * (p * (KB (uf 8)) X - p * gr 8 8 - (KB (uf 8)) U) - (p * (KB U) X - p * (KB (uf 8)) U - (KB U) U)
  have c {f} (h : okF f = 1) : KB (uf f) X = ∑ i, fn f (x i) := by simp only [hX, map_sum, ufP F h]
  have d : KB X X ≤ 2*∑ i, ∑ j ∈ Iio i, rad 10 ‖x i-x j‖+ -2*∑ i, fn 7 (x i) := by
    rw [hX, map_sum KB, LinearMap.sum_apply]; simp only [map_sum]
    --> ⊢ ∑ x_1, ∑ x_2, (KB (Ph (x x_1))) (Ph (x x_2)) ≤ 2 * ∑ i, ∑ j < i, rad 10 ‖x i - x j‖ + -2 * ∑ i, (fn 7) (x i)
    rw [tri _ fun _ _ => KBs _ _]; simp only [Kd F, ← mul_sum]; gcongr; /-> i : Fin 22;  a✝¹ : i ∈ univ;  j : Fin 22;  a✝ : j ∈ Iio i  ⊢ (KB (Ph (x i))) (Ph (x j)) ≤ rad 10 ‖x i - x j‖ -/ exact Kl F ..
  have e : ∑ m ∈ range nK, ((∑ i, fn (Fi m) (x i)*p)*y m-KB (uf 8) (uf (Fi m))*(p*y m)-lam m/2*(y m*y m)) = p*KB U X-p*KB (uf 8) U-1/2*∑ i ∈ range nK, lam i*y i^2 := by
    simp only [hU, map_sum, map_smul, LinearMap.sum_apply, LinearMap.smul_apply, smul_eq_mul, mul_sum, ← sum_sub_distrib]
    --> ⊢ … = ∑ x ∈ range nK, (p * (y x * (KB (uf (Fi x))) X) - p * (y x * (KB (uf 8)) (uf (Fi x))) - 1 / 2 * (lam x * y x ^ 2))
    refine sum_congr rfl fun m h => ?_
    --> m : ℕ;  h : m ∈ range nK
    --> ⊢ … - lam m / 2 * (y m * y m) = p * (y m * (KB (uf (Fi m))) X) - p * (y m * (KB (uf 8)) (uf (Fi m))) - 1 / 2 * (lam m * y m ^ 2)
    rw [c (om m h), ← sum_mul]; /-> ⊢ (∑ i, (fn (Fi m)) (x i)) * p * y m - (KB (uf 8)) (uf (Fi m)) * (p * y m) - lam m / 2 * (y m * y m) = p * (y m * ∑ i, (fn (Fi m)) (x i)) - p * (y m * (KB (uf 8)) (uf (Fi m))) - 1 / 2 * (lam m * y m ^ 2) -/ ring
  rw [c o8] at b
  --> b : 0 ≤ p * (p * (KB X) X - p * ∑ i, (fn 8) (x i) - (KB U) X) - p * (p * ∑ i, (fn 8) (x i) - p * gr 8 8 - (KB (uf 8)) U) - …
  rw [e]; simp only [← sum_mul, sum_add_distrib]
  --> ⊢ (∑ x_1, (fn 7) (x x_1) + ∑ x_1, (fn 8) (x x_1)) * p * p - gr 8 8 / 2 * (p * p) + (p * (KB U) X - p * (KB (uf 8)) U - 1 / 2 * ∑ i ∈ range nK, lam i * y i ^ 2) ≤ (∑ i, ∑ i_1 < i, rad 10 ‖x i - x i_1‖) * p ^ 2
  linear_combination a/2+b/2+p^2/2*d
lemma erf' (F x p c f a b g) : er F x p c f a b g = ip (qq p+b•qq c+g•qq f+a•ml (fn F) (qq x)) (qq p+b•qq c+g•qq f+a•ml (fn F) (qq x)) := by
  simp only [er, SQf, o3f, o4f, ← qq.eq_1, map_add, map_smul, LinearMap.add_apply, LinearMap.smul_apply, smul_eq_mul]
  simp only [ips (qq _) (ml _ _)]; rw [ips (qq c) (qq p), ips (qq f) (qq p), ips (qq f) (qq c)]; ring
def Ym (ψ : NS Space 22) (m) := Y ψ ((1/√(SQ m m))•qq m) ((1/√(mn m))•(qq (nK+m)-mg m•qq m))
lemma mode (F : Facts) {ψ : NS Space 22} (h : Fer ψ) {m} (hm : m < nK) : gam ψ (qq m) (qq (nH+m))+gam ψ (qq (nK+m)) (qq (nH+(nK+m)))-merr m ≤
    B (∑ i, Mu i (fn (Fi m)) ψ) (Ym ψ m)-lam m/2*B (Ym ψ m) (Ym ψ m) := by
  obtain ⟨l,s,n,e,h0,h1,h2,h3⟩ := F.2.2.2.2.2.2.2.2.2.1 m hm
  --> l : 0 ≤ lam m;  s : 0 < SQ m m;  n : 0 < mn m;  e : 0 < me m;  h0 : 0 ≤ mA m
  --> h1 : 1 + me m ≤ mA m + mC m;  h2 : 1 + 1 / me m ≤ mA m + mF m;  h3 : 0 ≤ mA m + mC m + mF m
  have sq1 {x : ℝ} (h : 0 < x) : 1/x = (1/√x)^2 := by rw [div_pow, sq_sqrt h.le, one_pow]
  have g : ip (qq m) (qq (nK+m)) = mg m*SQ m m := by rw [mg, div_mul_cancel₀ _ s.ne', SQf]
  have g' : ip (qq (nK+m)) (qq (nK+m)) = mn m+mg m^2*SQ m m := by simp [mn, SQf]
  have a := one_div_mul_cancel s.ne'; have b := one_div_mul_cancel n.ne'
  --> a : 1 / SQ m m * SQ m m = 1;  b : 1 / mn m * mn m = 1
  simp only [merr, Ym, YM]
  rw [sq1 s] at a ⊢; rw [sq1 n] at b ⊢
  --> a : (1 / √(SQ m m)) ^ 2 * SQ m m = 1;  b : (1 / √(mn m)) ^ 2 * mn m = 1  ⊢ (long)
  generalize 1/√(SQ m m) = α, 1/√(mn m) = β at *
  --> α β : ℝ;  a : α ^ 2 * SQ m m = 1;  b : β ^ 2 * mn m = 1  ⊢ (long)
  have y := Yb h (c := α•qq m) (f := β•(qq (nK+m)-mg m•qq m)) (by simp [← SQf]; /-> ⊢ α * (α * SQ m m) = 1 -/ linarith)
    (by simp [ips (qq (nK+m)) (qq m), g, g', ← SQf m m]; linarith) (by simp only [map_smul, map_sub, LinearMap.smul_apply, g, ← SQf m m, smul_eq_mul]; ring) e h0 h1 h2 h3
  --> y : (B (Y ψ (α • qq m) (β • (qq (nK + m) - mg m • qq m)))) (Y ψ (α • qq m) (β • (qq (nK + m) - mg m • qq m))) ≤ 2 * mA m + mC m * ((gam ψ) (α • qq m)) (α • qq m) + mF m * ((gam ψ) (β • (qq (nK + m) - mg m • qq m))) (β • (qq (nK + m) - mg m • qq m))
  --> ⊢ (long)
  simp only [erf', SQf]
  grw [← gcs h, ← gcs h]
  simp only [map_smul, map_sub, map_add, LinearMap.smul_apply, LinearMap.sub_apply, LinearMap.add_apply, smul_eq_mul] at y ⊢
  --> y : … ≤ 2 * mA m + mC m * (α * (α * ((gam ψ) (qq m)) (qq m))) + mF m * (β * (β * (((gam ψ) (qq (nK + m))) (qq (nK + m)) - mg m * ((gam ψ) (qq m)) (qq (nK + m))) - mg m * (β * (((gam ψ) (qq (nK + m))) (qq m) - mg m * ((gam ψ) (qq m)) (qq m)))))
  --> ⊢ (long)
  rw [gsy ψ (qq m) (qq (nH+m)), gsy ψ (qq (nK+m)) (qq (nH+(nK+m)))]
  rw [gsy ψ (qq (nK+m)) (qq m)] at y
  --> y : … ≤ … + mF m * (β * (… - mg m * (β * (((gam ψ) (qq m)) (qq (nK + m)) - mg m * ((gam ψ) (qq m)) (qq m)))))
  --> ⊢ (long)
  linear_combination lam m/2*y
lemma VVa (F : Facts) (x) : VV x = fn 7 x+fn 8 x-∑ n : Fin 7, rad n ‖x-RN n‖ := by
  obtain ⟨o,w,-⟩ := F.2.2.2
  --> o : off 0 = 0 ∧ ∀ f < 10, off (f + 1) = off f + ln f
  --> w : ∀ n < 7, ∀ k < ln n, Wt (off n + k) ≤ 0 ∧ ∀ d < 3, Ar (off n + k) d = Ar (off n + k) 0 ∧ Cr (off n + k) d = Rn n d
  have a (n) (h : n < 10) : fr 0 (off n) x = ∑ f ∈ range n, fn f x := by
    induction n with
    --> h : 0 < 10  ⊢ (fr 0 (off 0)) x = ∑ f ∈ range 0, (fn f) x
    | zero => simp [o.1, fr]
    --> k : n < 10 → (fr 0 (off n)) x = ∑ f ∈ range n, (fn f) x;  h : n + 1 < 10
    --> ⊢ (fr 0 (off (n + 1))) x = ∑ f ∈ range (n + 1), (fn f) x
    | succ n k => rw [sum_range_succ, ← k (by omega), o.2 n (by omega)]; /-> ⊢ (fr 0 (off n + ln n)) x = (fr 0 (off n)) x + (fn n) x -/ simp [fn, fra, sum_range_add]
  have b (n : Fin 7) : fn n x = -rad n ‖x-RN n‖ := by
    rw [fn, fra, rad, ← sum_neg_distrib]; refine sum_congr rfl fun k h => ?_
    --> k : ℕ;  h : k ∈ range (ln ↑n)
    --> ⊢ Wt (off ↑n + k) * (pg (off ↑n + k)) x = -(|Wt (off ↑n + k)| * rexp (-Aa (off ↑n + k) 0 * ‖x - RN ↑n‖ ^ 2))
    obtain ⟨p,q⟩ := w n n.2 k (mem_range.1 h)
    --> p : Wt (off ↑n + k) ≤ 0
    --> q : ∀ d < 3, Ar (off ↑n + k) d = Ar (off ↑n + k) 0 ∧ Cr (off ↑n + k) d = Rn (↑n) d
    have q (d : Fin 3) := q d d.2
    --> q : ∀ (d : Fin 3), Ar (off ↑n + k) ↑d = Ar (off ↑n + k) 0 ∧ Cr (off ↑n + k) ↑d = Rn ↑n ↑d
    rw [abs_of_nonpos p, ← G3i, pga]; /-> ⊢ Wt (off ↑n + k) * ∏ d, G (Aa (off ↑n + k) ↑d) (Cc (off ↑n + k) ↑d) (x.ofLp d) = -(-Wt (off ↑n + k) * G3 (fun x => Aa (off ↑n + k) 0) (RN ↑n).ofLp x) -/ simp [G3, Aa, Cc, q, RN]
  rw [VV, a 9 (by omega), sum_range_succ, sum_range_succ, sum_range]; simp only [b, sum_neg_distrib]; /-> ⊢ -∑ x_1, rad ↑x_1 ‖x - RN ↑x_1‖ + (fn 7) x + (fn 8) x = (fn 7) x + (fn 8) x - ∑ x_1, rad ↑x_1 ‖x - RN ↑x_1‖ -/ ring
@[fun_prop] lemma radc (f) : Continuous (rad f) := by unfold rad; /-> ⊢ Continuous fun r => ∑ k ∈ range (ln f), |Wt (off f + k)| * rexp (-Aa (off f + k) 0 * r ^ 2) -/ fun_prop
lemma lower (F : Facts) {f} (h : M.IsState f) : Elow ≤ M.energy f := by
  rw [en h, enn, Elf F, Ecst]
  --> ⊢ Enn - 22 * ∑ n ∈ range 7, c0 n - gr 8 8 / 2 - ∑ m ∈ range nK, merr m + 22 * mu - 2 * ∑ i ∈ range nO, (ip (rr i)) (rr i) ≤ ∑ i, ((1 / 2 * Ti i f + ∑ j < i, Co f fun x => x i - x j) - ∑ n, (nu n).1 * Co f fun x => x i - (nu n).2) + Enn
  obtain ⟨s,c,p,n⟩ := h
  --> s : ContDiff ℝ (↑⊤) f;  c : HasCompactSupport f;  p : M.Allowed f
  --> n : ∫ (x : Fin 22 → Space), f x ^ 2 = 1
  obtain ⟨ψ,rfl⟩ : ∃ ψ : NS Space 22, ψ.1 = f := ⟨⟨f, nC s.continuous c⟩, rfl⟩
  --> ⊢ … ≤ ∑ i, ((1 / 2 * Ti i ↑ψ + ∑ j < i, Co ↑ψ fun x => x i - x j) - ∑ n, (nu n).1 * Co ↑ψ fun x => x i - (nu n).2) + Enn
  have n : B ψ ψ = 1 := by simpa only [sq, Bd] using n
  have fer : Fer ψ := ⟨n, univ.filter (·.1 < 11), fun i a j b e => p i j e (by simp at a b; omega), fun i a j b e => p i j e (by simp at a b; /-> i j : Fin 22;  e : i ≠ j;  a : 11 ≤ ↑i;  b : 11 ≤ ↑j  ⊢ ↑i < 11 ↔ ↑j < 11 -/ omega)⟩
  have I (i) (j : Fin 22) := hi (cI s c (g := fun x => rad 10 ‖x i-x j‖) (by fun_prop))
  --> I : ∀ (i j : Fin 22), HI (fun x => rad 10 ‖x i - x j‖ * ↑ψ x ^ 2) (∫ (x : Cf), rad 10 ‖x i - x j‖ * ↑ψ x ^ 2)
  have a := (((HI.sum univ fun i _ => BI (Mu i (fn 7+fn 8) ψ) ψ).sub ((BI ψ ψ).mul (gr 8 8/2))).add (HI.sum (range nK) fun m _ =>
    ((BI (∑ i, Mu i (fn (Fi m)) ψ) (Ym ψ m)).sub ((BI ψ (Ym ψ m)).mul (KB (uf 8) (uf (Fi m))))).sub ((BI (Ym ψ m) (Ym ψ m)).mul (lam m/2)))).le
    (HI.sum univ fun i _ => HI.sum (Iio i) fun j _ => I i j) fun x => by
      --> x : Fin 22 → Space
      --> ⊢ ∑ i, ↑(Mu i (fn 7 + fn 8) ψ) x * ↑ψ x - gr 8 8 / 2 * (↑ψ x * ↑ψ x) + ∑ i ∈ range nK, (↑(∑ i_1, Mu i_1 (fn (Fi i)) ψ) x * ↑(Ym ψ i) x - (KB (uf 8)) (uf (Fi i)) * (↑ψ x * ↑(Ym ψ i) x) - lam i / 2 * (↑(Ym ψ i) x * ↑(Ym ψ i) x)) ≤ ∑ i, ∑ i_1 < i, rad 10 ‖x i - x i_1‖ * ↑ψ x ^ 2
      simpa only [Mu, Submodule.coe_sum, Finset.sum_apply, SchwartzMap.add_apply] using ptw F x (ψ.1 x) fun m => (Ym ψ m).1 x
  --> a : ∑ i, (B (Mu i (fn 7 + fn 8) ψ)) ψ - gr 8 8 / 2 * (B ψ) ψ + ∑ i ∈ range nK, ((B (∑ i_1, Mu i_1 (fn (Fi i)) ψ)) (Ym ψ i) - (KB (uf 8)) (uf (Fi i)) * (B ψ) (Ym ψ i) - lam i / 2 * (B (Ym ψ i)) (Ym ψ i)) ≤ ∑ i, ∑ i_1 < i, ∫ (x : Cf), rad 10 ‖x i - x i_1‖ * ↑ψ x ^ 2
  have a := a.trans (sum_le_sum fun i _ => sum_le_sum fun j hj => CoL s c (gE hj) (I i j) fun x h => cLo F (.inl rfl) h)
  --> a : … ≤ ∑ i, ∑ i_1 < i, Co ↑ψ fun x => x i - x i_1
  simp only [show ∀ m, B ψ (Ym ψ m) = 0 from fun _ => Y0 .., mul_zero, sub_zero, n] at a
  --> a : ∑ i, (B (Mu i (fn 7 + fn 8) ψ)) ψ - gr 8 8 / 2 * 1 + ∑ x ∈ range nK, ((B (∑ i, Mu i (fn (Fi x)) ψ)) (Ym ψ x) - lam x / 2 * (B (Ym ψ x)) (Ym ψ x)) ≤ …
  have b := sum_le_sum fun m (h : m ∈ range nK) => mode F fer (mem_range.1 h)
  --> b : ∑ i ∈ range nK, (((gam ψ) (qq i)) (qq (nH + i)) + ((gam ψ) (qq (nK + i))) (qq (nH + (nK + i))) - merr i) ≤ ∑ i ∈ range nK, ((B (∑ i_1, Mu i_1 (fn (Fi i)) ψ)) (Ym ψ i) - lam i / 2 * (B (Ym ψ i)) (Ym ψ i))
  have d (i) : ∑ n, (nu n).1*Co ψ.1 (fun x => x i-(nu n).2) ≤ (∑ n ∈ range 7, c0 n)*B ψ ψ+B (Mu i (fn 7+fn 8) ψ) ψ-B (Mu i VV ψ) ψ+(1/2-tau)*Ti i ψ.1 := by
    have J (n : Fin 7) := hi (cI s c (g := fun x => c0 n+rad n ‖x i-RN n‖) (by fun_prop))
    --> J : ∀ (n : Fin 7), HI (fun x => (c0 ↑n + rad ↑n ‖x i - RN ↑n‖) * ↑ψ x ^ 2) (∫ (x : Cf), (c0 ↑n + rad ↑n ‖x i - RN ↑n‖) * ↑ψ x ^ 2)
    simp only [nuZ, nuR]
    --> ⊢ (∑ x, Zn ↑x * Co ↑ψ fun x_1 => x_1 i - RN ↑x) ≤ …
    refine (sum_le_sum fun (n : Fin 7) _ => CoU s c (gN i _) (cUp F (.inl n.2)).1 (J n) fun x h => (cUp F (.inl n.2)).2 _ h).trans ?_
    --> ⊢ ∑ i_1, ((∫ (x : Cf), (c0 ↑i_1 + rad ↑i_1 ‖x i - RN ↑i_1‖) * ↑ψ x ^ 2) + 4 * ep ↑i_1 * Ti i ↑ψ) ≤ …
    rw [sum_add_distrib]; refine add_le_add ((HI.sum _ fun n _ => J n).le ((((BI ..).mul _).add (BI ..)).sub (BI ..)) fun x => ?_) ?_
    --> x : Cf
    --> ⊢ ∑ i_1, … ≤ (∑ n ∈ range 7, c0 n) * (↑ψ x * ↑ψ x) + ↑(Mu i (fn 7 + fn 8) ψ) x * ↑ψ x - ↑(Mu i VV ψ) x * ↑ψ x
    · simp only [Mu, VVa F, SchwartzMap.add_apply, ← sum_mul, sum_add_distrib, sum_range]; /-> ⊢ (∑ x, c0 ↑x + ∑ x_1, rad ↑x_1 ‖x i - RN ↑x_1‖) * ↑ψ x ^ 2 ≤ (∑ x, c0 ↑x) * (↑ψ x * ↑ψ x) + ((fn 7) (x i) + (fn 8) (x i)) * ↑ψ x * ↑ψ x - ((fn 7) (x i) + (fn 8) (x i) - ∑ x_1, rad ↑x_1 ‖x i - RN ↑x_1‖) * ↑ψ x * ↑ψ x -/ linarith
    --> ⊢ ∑ x, 4 * ep ↑x * Ti i ↑ψ ≤ (1 / 2 - tau) * Ti i ↑ψ
    · simp only [tau, sum_range, ← sum_mul, ← mul_sum]; /-> ⊢ (4 * ∑ i, ep ↑i) * Ti i ↑ψ ≤ (1 / 2 - (1 / 2 - 4 * ∑ i, ep ↑i)) * Ti i ↑ψ -/ linarith
  have d := sum_le_sum fun i (_ : i ∈ univ) => add_le_add (d i) (oneN F s c i)
  --> d : ∑ i, (… + mu * (B ψ) ψ) ≤ ∑ i, (… + (tau * Ti i ↑ψ + (B (Mu i VV ψ)) ψ + ∑ m ∈ range nH, (B ψ) ((E i (qq m) (qq (nH + m))) ψ) + ∑ k ∈ range nO, (B ψ) ((E i (rr k) (rr k)) ψ)))
  have e (t : Finset ℕ) (u v : ℕ → S) : ∑ i, ∑ m ∈ t, B ψ (E i (u m) (v m) ψ) = ∑ m ∈ t, gam ψ (u m) (v m) := by rw [sum_comm]; /-> ⊢ ∑ y ∈ t, ∑ x, (B ψ) ((E x (u y) (v y)) ψ) = ∑ m ∈ t, ((gam ψ) (u m)) (v m) -/ simp only [gd, Hd, map_sum]
  have g := sum_le_sum fun i (_ : i ∈ range nO) => g2 fer (rr i)
  --> g : ∑ i ∈ range nO, ((gam ψ) (rr i)) (rr i) ≤ ∑ i ∈ range nO, 2 * (ip (rr i)) (rr i)
  have k (g : ℕ → ℝ) : ∑ m ∈ range nH, g m = _ := sum_range_add g nK nK
  --> k : ∀ (g : ℕ → ℝ), ∑ m ∈ range nH, g m = ∑ x ∈ range nK, g x + ∑ x ∈ range nK, g (nK + x)
  simp only [sum_add_distrib, sum_sub_distrib, e, n, ← mul_sum, sum_const, card_univ, Fintype.card_fin, nsmul_eq_mul, Nat.cast_ofNat] at a b d g ⊢
  --> a : … + (∑ x ∈ range nK, … - ∑ x ∈ range nK, lam x / 2 * (B (Ym ψ x)) (Ym ψ x)) ≤ …
  --> b : ∑ x ∈ range nK, ((gam ψ) (qq x)) (qq (nH + x)) + ∑ x ∈ range nK, ((gam ψ) (qq (nK + x))) (qq (nH + (nK + x))) - ∑ x ∈ range nK, merr x ≤ ∑ x ∈ range nK, (B (∑ i, Mu i (fn (Fi x)) ψ)) (Ym ψ x) - ∑ x ∈ range nK, lam x / 2 * (B (Ym ψ x)) (Ym ψ x)
  --> d : (∑ x, ∑ n, (nu n).1 * Co ↑ψ fun x_1 => x_1 x - (nu n).2) + mu * (22 * 1) ≤ (∑ n ∈ range 7, c0 n) * (22 * 1) + ∑ x, (B (Mu x (fn 7 + fn 8) ψ)) ψ - ∑ x, (B (Mu x VV ψ)) ψ + (1 / 2 - tau) * ∑ i, Ti i ↑ψ + (tau * ∑ i, Ti i ↑ψ + ∑ x, (B (Mu x VV ψ)) ψ + ∑ m ∈ range nH, ((gam ψ) (qq m)) (qq (nH + m)) + ∑ m ∈ range nO, ((gam ψ) (rr m)) (rr m))
  --> g : ∑ i ∈ range nO, ((gam ψ) (rr i)) (rr i) ≤ 2 * ∑ i ∈ range nO, (ip (rr i)) (rr i)
  --> ⊢ … ≤ ((1 / 2 * ∑ i, Ti i ↑ψ + ∑ x, ∑ j < x, Co ↑ψ fun x_1 => x_1 x - x_1 j) - ∑ x, ∑ n, (nu n).1 * Co ↑ψ fun x_1 => x_1 x - (nu n).2) + Enn
  rw [k] at d
  --> d : … ≤ … + (… + (∑ x ∈ range nK, ((gam ψ) (qq x)) (qq (nH + x)) + ∑ x ∈ range nK, ((gam ψ) (qq (nK + x))) (qq (nH + (nK + x)))) + …)
  linarith
end Q
end
noncomputable section
open MeasureTheory Finset Function Real SchwartzMap
set_option maxHeartbeats 400000
namespace Q
open Numerics
def lcb (c : ℕ → ℝ) : S := ∑ a ∈ range (nB 1), c a•bf 1 a
lemma SBf (r a b) : SB r a b = ip (bf 1 a) (Op r (bf 1 b)) := by rw [SB, ← LOf, Op3]
lemma SCf (c : ℕ → ℝ) (i) : ∑ a ∈ range (nB 1), c a*SC i a = ip (lcb c) (ph 1 i) := by simp only [lcb, ph, bss, SC, SBf, Op3]
lemma gso (F : Facts) (k) (h : k ≤ 11) : ∃ c : Fin k → ℕ → ℝ, (∀ i j, ip (lcb (c i)) (lcb (c j)) = if i = j then 1 else 0) ∧ ∀ a b, GP (2*k) a b = ∑ i, c i a*c i b := by
  induction k with
  --> h : 0 ≤ 11  ⊢ ∃ c, (∀ (i j : Fin 0), …) ∧ ∀ (a b : ℕ), GP (2 * 0) a b = ∑ i, c i a * c i b
  | zero => exact ⟨0, by simp, fun a b => by rw [GP]; /-> a b : ℕ  ⊢ (if 2 * 0 = 0 then 0 else if 2 * 0 % 2 = 1 then if b = 0 then CO 1 (2 * 0 / 2) a - ∑ c ∈ range (nB 1), GP (2 * 0 - 1) a c * SC (2 * 0 / 2) c else 0 else GP (2 * 0 - 2) a b + GP (2 * 0 - 1) a 0 * GP (2 * 0 - 1) b 0 / ∑ c ∈ range (nB 1), GP (2 * 0 - 1) c 0 * SC (2 * 0 / 2 - 1) c) = ∑ i, 0 i a * 0 i b -/ simp⟩
  | succ k ih =>
    --> ih : k ≤ 11 → ∃ c, (∀ (i j : Fin k), (ip (lcb (c i))) (lcb (c j)) = if i = j then 1 else 0) ∧ ∀ (a b : ℕ), GP (2 * k) a b = ∑ i, c i a * c i b
    --> h : k + 1 ≤ 11
    --> ⊢ ∃ c, (∀ (i j : Fin (k + 1)), …) ∧ ∀ (a b : ℕ), GP (2 * (k + 1)) a b = ∑ i, c i a * c i b
    obtain ⟨c,o,e⟩ := ih (by omega)
    --> c : Fin k → ℕ → ℝ;  o : ∀ (i j : Fin k), (ip (lcb (c i))) (lcb (c j)) = if i = j then 1 else 0
    --> e : ∀ (a b : ℕ), GP (2 * k) a b = ∑ i, c i a * c i b
    have p := F.2.2.2.2.2.2.2.2.2.2.2.2.2.2.2.2.2.2.1 k h
    --> p : 0 < ∑ c ∈ range (nB 1), GP (2 * k + 1) c 0 * SC k c
    let w (a) := GP (2*k+1) a 0
    have w1 (a) : w a = CO 1 k a-∑ i, ip (lcb (c i)) (ph 1 k)*c i a := by
      simp only [w]; rw [GP]; simp [show (2*k+1)/2 = k by omega, e, ← SCf, sum_mul]
      --> ⊢ ∑ x ∈ range (nB 1), ∑ i, c i a * c i x * SC k x = ∑ x, ∑ i ∈ range (nB 1), c x i * SC k i * c x a
      rw [sum_comm]; congr! 2; /-> x✝¹ : Fin k;  a✝¹ : x✝¹ ∈ univ;  a✝ : x✝ ∈ range (nB 1)  ⊢ c x✝¹ a * c x✝¹ x✝ * SC k x✝ = c x✝¹ x✝ * SC k x✝ * c x✝¹ a -/ ring
    have w2 : lcb w = ph 1 k-∑ i, ip (lcb (c i)) (ph 1 k)•lcb (c i) := by
      rw [lcb]; simp only [w1, sub_smul, sum_sub_distrib, sum_smul, mul_smul]; rw [sum_comm]; simp only [← smul_sum]; /-> ⊢ ∑ x ∈ range (nB 1), CO 1 k x • bf 1 x - ∑ x, (ip (lcb (c x))) (ph 1 k) • ∑ x_1 ∈ range (nB 1), c x x_1 • bf 1 x_1 = … -/ rfl
    have w3 (i) : ip (lcb (c i)) (lcb w) = 0 := by simp [w2, o]
    have w4 (i) : ip (lcb w) (lcb (c i)) = 0 := by rw [ips, w3]
    have w5 : ip (lcb w) (lcb w) = ∑ a ∈ range (nB 1), GP (2*k+1) a 0*SC k a := by
      rw [SCf]; nth_rw 2 [w2]; simp [w4]; /-> ⊢ (ip (lcb w)) (ph 1 k) = (ip (lcb fun a => GP (2 * k + 1) a 0)) (ph 1 k) -/ rfl
    rw [← w5] at p
    --> p : 0 < (ip (lcb w)) (lcb w)
    obtain ⟨m,hm⟩ : ∃ m : ℝ, m*m = (ip (lcb w) (lcb w))⁻¹ := ⟨_, mul_self_sqrt (by positivity)⟩
    have w6 : lcb (m•w) = m•lcb w := by simp [lcb, smul_sum, mul_smul]
    refine ⟨Fin.cons (m•w) c, fun i j => ?_, fun a b => ?_⟩
    --> i j : Fin (k + 1)
    --> ⊢ (ip (lcb (Fin.cons (m • w) c i))) (lcb (Fin.cons (m • w) c j)) = if i = j then 1 else 0
    · cases i using Fin.cases <;> cases j using Fin.cases <;> simp [w6, w3, w4, o, ← mul_assoc, hm, p.ne', (Fin.succ_ne_zero _).symm]
    --> a b : ℕ  ⊢ GP (2 * (k + 1)) a b = ∑ i, Fin.cons (m • w) c i a * Fin.cons (m • w) c i b
    · rw [GP]
      --> ⊢ (if 2 * (k + 1) = 0 then 0 else if 2 * (k + 1) % 2 = 1 then if b = 0 then CO 1 (2 * (k + 1) / 2) a - ∑ c ∈ range (nB 1), GP (2 * (k + 1) - 1) a c * SC (2 * (k + 1) / 2) c else 0 else GP (2 * (k + 1) - 2) a b + GP (2 * (k + 1) - 1) a 0 * GP (2 * (k + 1) - 1) b 0 / ∑ c ∈ range (nB 1), GP (2 * (k + 1) - 1) c 0 * SC (2 * (k + 1) / 2 - 1) c) = …
      simp [show 2*(k+1)-2 = 2*k by omega, show 2*(k+1)-1 = 2*k+1 by omega, e, Fin.sum_univ_succ, ← w5]
      --> ⊢ ∑ i, c i a * c i b + GP (2 * k + 1) a 0 * GP (2 * k + 1) b 0 / (ip (lcb w)) (lcb w) = m * w a * (m * w b) + ∑ i, c i a * c i b
      linear_combination (-w a*w b)*hm
def gi (A : ℝ) (c : Space) := gs (fun _ => A) c
lemma gia {A} (h : 0 < A) (c x) : gi A c x = ∏ d, G A (c d) (x d) := gsa (fun _ => h) ..
def rs (f : ℕ) (c : Space) : S := ∑ k ∈ range (ln f), |Wt (off f+k)|•gi (Aa (off f+k) 0) c
lemma rsa (f c x) : rs f c x = rad f ‖x-c‖ := by simp [rs, rad, gi, gsa fun _ => A0 .., G3i]
lemma E2f {A} (h : 0 < A) (d l m) : ∃ g : ℝ → ℝ, (∀ y, HI (fun x => LF 1 d l 0 x*LF 1 d m 0 x*G A y x) (g y)) ∧ ∀ n o, HI (fun y => LF 1 d n 0 y*LF 1 d o 0 y*g y) (Numerics.E2 A d l m n o) := by
  have k {a b : ℝ} (a0 : 0 < a) (b0 : 0 < b) (c e) : ∃ g : ℝ → ℝ, (∀ y, HI (fun x => G a c x*G b e x*G A y x) (g y)) ∧ ∀ n o, HI (fun y => LF 1 d n 0 y*LF 1 d o 0 y*g y) (E1 A a c b e d n o) := by
    have p := add_pos a0 b0
    --> p : 0 < a + b
    refine ⟨_, fun y => ((I2I (add_pos h p) y ((a*c+b*e)/(a+b))).mul (G (a*b/(a+b)) c e)).cg (fun x => by rw [GG p]; ring) rfl, fun n o => ?_⟩
    --> n o : ℕ
    --> ⊢ HI (fun y => LF 1 d n 0 y * LF 1 d o 0 y * (G (a * b / (a + b)) c e * I2 A y (a + b) ((a * c + b * e) / (a + b)))) (E1 A a c b e d n o)
    simp only [E1]
    --> ⊢ HI … (LM 1 d n o 0 0 (A * (a + b) / (A + (a + b))) (A * (a + b) / (A + (a + b)) * ((a * c + b * e) / (a + b))) (A * (a + b) / (A + (a + b)) * ((a * c + b * e) / (a + b)) * ((a * c + b * e) / (a + b)) + a * b / (a + b) * (c - e) ^ 2) * √(PI / (A + (a + b))))
    generalize (a*c+b*e)/(a+b) = q
    --> q : ℝ
    --> ⊢ HI (fun y => LF 1 d n 0 y * LF 1 d o 0 y * (G (a * b / (a + b)) c e * I2 A y (a + b) q)) (LM 1 d n o 0 0 (A * (a + b) / (A + (a + b))) (A * (a + b) / (A + (a + b)) * q) (A * (a + b) / (A + (a + b)) * q * q + a * b / (a + b) * (c - e) ^ 2) * √(PI / (A + (a + b))))
    have s0 : 0 ≤ A*(a+b)/(A+(a+b)) := by positivity
    refine ((LMI s0 1 d n o 0 0 (A*(a+b)/(A+(a+b))*q) (A*(a+b)/(A+(a+b))*q*q+a*b/(a+b)*(c-e)^2)).mul √(PI/(A+(a+b)))).cg (fun y => ?_) (mul_comm _ _)
    --> y : ℝ
    --> ⊢ … = √(PI / (A + (a + b))) * (QE (A * (a + b) / (A + (a + b))) (A * (a + b) / (A + (a + b)) * q) … y * LF 1 d n 0 y * LF 1 d o 0 y)
    have z (s t) : QE s (s*q) (s*q*q+t*(c-e)^2) y = G t c e*G s y q := by simp only [QE, G, ← exp_add]; congr 1; /-> ⊢ -s * y ^ 2 + 2 * (s * q) * y - (s * q * q + t * (c - e) ^ 2) = -t * (e - c) ^ 2 + -s * (q - y) ^ 2 -/ ring
    rw [z, I2, PI]; /-> ⊢ LF 1 d n 0 y * LF 1 d o 0 y * (G (a * b / (a + b)) c e * (G (A * (a + b) / (A + (a + b))) y q * √(π / (A + (a + b))))) = √(π / (A + (a + b))) * (G (a * b / (a + b)) c e * G (A * (a + b) / (A + (a + b))) y q * LF 1 d n 0 y * LF 1 d o 0 y) -/ ring
  choose g a b using fun t u => k (l0 1 d l t) (l0 1 d m u) (lc 1 d l t) (lc 1 d m u)
  --> g : ℕ → ℕ → ℝ → ℝ
  --> a : ∀ (t u : ℕ) (y : ℝ), HI (fun x => G (la 1 d l t) (lc 1 d l t) x * G (la 1 d m u) (lc 1 d m u) x * G A y x) (g t u y)
  --> b : ∀ (t u n o : ℕ), HI (fun y => LF 1 d n 0 y * LF 1 d o 0 y * g t u y) (E1 A (la 1 d l t) (lc 1 d l t) (la 1 d m u) (lc 1 d m u) d n o)
  refine ⟨_, fun y => (HI.sum (range (lnt 1 d l)) fun t _ => (HI.sum (range (lnt 1 d m)) fun u _ => (a t u y).mul (lw 1 d m u)).mul (lw 1 d l t)).cg (fun x => ?_) rfl,
    fun n o => (HI.sum _ fun t _ => (HI.sum _ fun u _ => (b t u n o).mul _).mul _).cg fun x => ?_⟩
  --> y x : ℝ
  --> ⊢ … = ∑ i ∈ range (lnt 1 d l), lw 1 d l i * ∑ i_1 ∈ range (lnt 1 d m), lw 1 d m i_1 * (G (la 1 d l i) (lc 1 d l i) x * G (la 1 d m i_1) (lc 1 d m i_1) x * G A y x)
  · rw [LF, LF, sum_mul_sum]; simp only [sum_mul, mul_sum, Nat.cast_zero, DG0]; congr! 2; /-> a✝¹ : x✝¹ ∈ range (lnt 1 d l);  a✝ : x✝ ∈ range (lnt 1 d m)  ⊢ lw 1 d l x✝¹ * G (la 1 d l x✝¹) (lc 1 d l x✝¹) x * (lw 1 d m x✝ * G (la 1 d m x✝) (lc 1 d m x✝) x) * G A y x = lw 1 d l x✝¹ * (lw 1 d m x✝ * (G (la 1 d l x✝¹) (lc 1 d l x✝¹) x * G (la 1 d m x✝) (lc 1 d m x✝) x * G A y x)) -/ ring
  --> n o : ℕ;  x : ℝ
  --> ⊢ LF 1 d n 0 x * LF 1 d o 0 x * ∑ i ∈ range (lnt 1 d l), lw 1 d l i * ∑ i_1 ∈ range (lnt 1 d m), lw 1 d m i_1 * g i i_1 x = ∑ i ∈ range (lnt 1 d l), lw 1 d l i * ∑ i_1 ∈ range (lnt 1 d m), lw 1 d m i_1 * (LF 1 d n 0 x * LF 1 d o 0 x * g i i_1 x)
  · simp only [mul_sum]; congr! 2; /-> a✝¹ : x✝¹ ∈ range (lnt 1 d l);  a✝ : x✝ ∈ range (lnt 1 d m)  ⊢ LF 1 d n 0 x * LF 1 d o 0 x * (lw 1 d l x✝¹ * (lw 1 d m x✝ * g x✝¹ x✝ x)) = lw 1 d l x✝¹ * (lw 1 d m x✝ * (LF 1 d n 0 x * LF 1 d o 0 x * g x✝¹ x✝ x)) -/ ring
lemma eri {A} (h : 0 < A) (a b c e) : WW (gi A 0) (ml (bf 1 a) (bf 1 b)) (ml (bf 1 c) (bf 1 e)) =
    ∏ d ∈ range 3, Numerics.E2 A d (min (li 1 a d) (li 1 b d)) (max (li 1 a d) (li 1 b d)) (min (li 1 c d) (li 1 e d)) (max (li 1 c d) (li 1 e d)) := by
  choose g p q using fun d : Fin 3 => E2f h d (min (li 1 a d) (li 1 b d)) (max (li 1 a d) (li 1 b d))
  --> g : Fin 3 → ℝ → ℝ
  --> p : ∀ (d : Fin 3) (y : ℝ), HI (fun x => LF 1 (↑d) (min (li 1 a ↑d) (li 1 b ↑d)) 0 x * LF 1 (↑d) (max (li 1 a ↑d) (li 1 b ↑d)) 0 x * G A y x) (g d y)
  --> q : ∀ (d : Fin 3) (n o : ℕ), HI (fun y => LF 1 (↑d) n 0 y * LF 1 (↑d) o 0 y * g d y) (Numerics.E2 A (↑d) (min (li 1 a ↑d) (li 1 b ↑d)) (max (li 1 a ↑d) (li 1 b ↑d)) n o)
  have mm (d l m x) : LF 1 d (min l m) 0 x*LF 1 d (max l m) 0 x = LF 1 d l 0 x*LF 1 d m 0 x := fn_min_mul_fn_max (fun l => LF 1 d l 0 x) l m
  rw [WWi, prod_range]; refine ((HI.p3 fun d => q d _ _).cg fun y => ?_).2
  --> y : Space
  --> ⊢ ((ml (bf 1 c)) (bf 1 e)) y * ∫ (x : Space), ((ml (bf 1 a)) (bf 1 b)) x * (gi A 0) (x - y) = ∏ d, LF 1 (↑d) (min (li 1 c ↑d) (li 1 e ↑d)) 0 (y.ofLp d) * LF 1 (↑d) (max (li 1 c ↑d) (li 1 e ↑d)) 0 (y.ofLp d) * g d (y.ofLp d)
  simp only [mm]; simp only [prod_mul_distrib, ← bfa]
  --> ⊢ … = (bf 1 c) y * (bf 1 e) y * ∏ x, g x (y.ofLp x)
  refine congrArg₂ (·*·) rfl ((HI.p3 fun d => p d (y d)).cg fun x => ?_).2
  --> x : Space
  --> ⊢ … = ∏ d, LF 1 (↑d) (min (li 1 a ↑d) (li 1 b ↑d)) 0 (x.ofLp d) * LF 1 (↑d) (max (li 1 a ↑d) (li 1 b ↑d)) 0 (x.ofLp d) * G A (y.ofLp d) (x.ofLp d)
  simp only [mm]; /-> ⊢ … = ∏ x_1, LF 1 (↑x_1) (li 1 a ↑x_1) 0 (x.ofLp x_1) * LF 1 (↑x_1) (li 1 b ↑x_1) 0 (x.ofLp x_1) * G A (y.ofLp x_1) (x.ofLp x_1) -/ simp [prod_mul_distrib, bfa, gia h, G]
lemma upper (F : Facts) {E} (h : ∀ f, M.IsState f → E ≤ M.energy f) : (∃ g, M.IsState g) ∧ E ≤ Eup := by
  obtain ⟨c,o,e⟩ := gso F 11 le_rfl
  --> c : Fin 11 → ℕ → ℝ;  o : ∀ (i j : Fin 11), (ip (lcb (c i))) (lcb (c j)) = if i = j then 1 else 0
  --> e : ∀ (a b : ℕ), GP (2 * 11) a b = ∑ i, c i a * c i b
  let u : S := -∑ n ∈ range 7, Zn n•rs 12 (RN n)
  obtain ⟨ex,l⟩ := slater (t := 1/2+84*ep 11) (E := E-Enn-231*c0 11) u (rs 11 0) (fun x y => by simp [rsa, norm_sub_rev]) (fun f st => by
    --> f : (Fin 22 → Space) → ℝ;  st : M.IsState f
    --> ⊢ E - Enn - 231 * c0 11 ≤ (1 / 2 + 84 * ep 11) * ∑ i, Ti i f + ∫ (x : Fin 22 → Space), (∑ i, (u (x i) + ∑ j < i, (rs 11 0) (x i - x j))) * f x ^ 2
    have l := h f st
    --> l : E ≤ M.energy f
    rw [en st, enn] at l
    --> l : E ≤ ∑ i, ((1 / 2 * Ti i f + ∑ j < i, Co f fun x => x i - x j) - ∑ n, (nu n).1 * Co f fun x => x i - (nu n).2) + Enn
    obtain ⟨s,c,-,n⟩ := st
    --> o : ∀ (i j : Fin 11), (ip (lcb (c✝ i))) (lcb (c✝ j)) = if i = j then 1 else 0
    --> e : ∀ (a b : ℕ), GP (2 * 11) a b = ∑ i, c✝ i a * c✝ i b;  s : ContDiff ℝ (↑⊤) f
    --> c : HasCompactSupport f;  n : ∫ (x : Fin 22 → Space), f x ^ 2 = 1
    have N : HI (fun x => f x^2) 1 := ⟨by simpa using cI s c (continuous_const (y:=1)), n⟩
    have I (i j : Fin 22) := hi (cI s c (g := fun x => rs 11 0 (x i-x j)) (by fun_prop))
    --> I : ∀ (i j : Fin 22), HI (fun x => (rs 11 0) (x i - x j) * f x ^ 2) (∫ (x : Cf), (rs 11 0) (x i - x j) * f x ^ 2)
    have J (i : Fin 22) (n : Fin 7) := hi (cI s c (g := fun x => rs 12 (RN n) (x i)) (by fun_prop))
    --> J : ∀ (i : Fin 22) (n : Fin 7), HI (fun x => (rs 12 (RN ↑n)) (x i) * f x ^ 2) (∫ (x : Cf), (rs 12 (RN ↑n)) (x i) * f x ^ 2)
    obtain ⟨e0,up⟩ := cUp F (f := 11) (.inr rfl)
    --> e0 : 0 ≤ ep 11;  up : ∀ r > 0, Zn 11 / r ≤ c0 11 + rad 11 r + ep 11 / r ^ 2
    rw [((HI.sum univ fun i _ => (HI.sum (Iio i) fun j _ => I i j).sub (HI.sum univ fun n _ => (J i n).mul (Zn n))).cg (g := fun x => (∑ i, (u (x i)+∑ j ∈ Iio i, rs 11 0 (x i-x j)))*f x^2) (fun x => by
      --> x : Fin 22 → Space
      --> ⊢ … = ∑ i, (∑ i_1 < i, (rs 11 0) (x i - x i_1) * f x ^ 2 - ∑ i_1, Zn ↑i_1 * ((rs 12 (RN ↑i_1)) (x i) * f x ^ 2))
      simp [u, sum_range, ← mul_assoc, ← sum_mul, sum_add_distrib]; ring) rfl).2]
    --> ⊢ E - Enn - 231 * c0 11 ≤ (1 / 2 + 84 * ep 11) * ∑ i, Ti i f + ∑ i, ((∑ i_1 < i, ∫ (x : Cf), (rs 11 0) (x i - x i_1) * f x ^ 2) - ∑ i_1, Zn ↑i_1 * ∫ (x : Cf), (rs 12 (RN ↑i_1)) (x i) * f x ^ 2)
    have a := sum_le_sum fun i (_ : i ∈ univ) => sum_le_sum fun j (hj : j ∈ Iio i) => CoU s c (gE hj) (z := 1) e0 (((N.mul (c0 11)).add (I i j)).cg (fun x => add_mul ..) rfl) fun x h => by simpa [rsa, Zn] using up _ h
    --> a : (∑ i, ∑ i_1 < i, 1 * Co f fun x => x i - x i_1) ≤ ∑ i, ∑ i_1 < i, ((c0 11 * 1 + ∫ (x : Cf), (rs 11 0) (x i - x i_1) * f x ^ 2) + 4 * ep 11 * Ti i f)
    have b := sum_le_sum fun i (_ : i ∈ univ) => sum_le_sum fun (n : Fin 7) (_ : n ∈ univ) => mul_le_mul_of_nonneg_left (CoL s c (gN i (RN n)) (J i n) fun x h => by rw [rsa]; exact cLo F (.inr rfl) h) (Z0 n).le
    --> b : ∑ i, ∑ i_1, Zn ↑i_1 * ∫ (x : Cf), (rs 12 (RN ↑i_1)) (x i) * f x ^ 2 ≤ ∑ i, ∑ i_1, Zn ↑i_1 * Co f fun x => x i - RN ↑i_1
    have d : ∑ i : Fin 22, ∑ j ∈ Iio i, Ti i f ≤ ∑ i, 21*Ti i f := sum_le_sum fun i _ => by
      --> i : Fin 22;  x✝ : i ∈ univ  ⊢ ∑ j < i, Ti i f ≤ 21 * Ti i f
      rw [sum_const, nsmul_eq_mul]; /-> ⊢ ↑(#(Iio i)) * Ti i f ≤ 21 * Ti i f -/ exact mul_le_mul_of_nonneg_right (by norm_cast; simp; omega) (by unfold Ti; /-> ⊢ 0 ≤ ∫ (x : Cf), ∑ k, D i k f x ^ 2 -/ positivity)
    have k : ∑ i : Fin 22, ∑ j ∈ Iio i, (1:ℝ) = 231 := by simp [Fin.sum_univ_succ]; norm_num
    simp only [sum_add_distrib, sum_sub_distrib, ← mul_sum, nuZ, nuR, k] at l a d ⊢
    --> l : E ≤ ((1 / 2 * ∑ i, Ti i f + ∑ x, ∑ j < x, Co f fun x_1 => x_1 x - x_1 j) - ∑ x, ∑ x_1, Zn ↑x_1 * Co f fun x_2 => x_2 x - RN ↑x_1) + Enn
    --> a : (1 * ∑ i, ∑ i_1 < i, Co f fun x => x i - x i_1) ≤ (c0 11 * 231 + ∑ x, ∑ x_1 < x, ∫ (x_2 : Cf), (rs 11 0) (x_2 x - x_2 x_1) * f x_2 ^ 2) + 4 * ep 11 * ∑ i, ∑ i_1 < i, Ti i f
    --> d : ∑ i, ∑ j < i, Ti i f ≤ 21 * ∑ i, Ti i f
    --> ⊢ E - Enn - 231 * c0 11 ≤ (1 / 2 + 84 * ep 11) * ∑ i, Ti i f + ((∑ x, ∑ i < x, ∫ (x_1 : Cf), (rs 11 0) (x_1 x - x_1 i) * f x_1 ^ 2) - ∑ x, ∑ i, Zn ↑i * ∫ (x_1 : Cf), (rs 12 (RN ↑i)) (x_1 x) * f x_1 ^ 2)
    linear_combination l+a+b+4*ep 11*d) (fun i => lcb (c i)) o
  --> ex : ∃ g, M.IsState g
  --> l : E - Enn - 231 * c0 11 ≤ 2 * (1 / 2 + 84 * ep 11) * ∑ a, KE (lcb (c a)) + 2 * ∑ a, (ip ((ml u) (lcb (c a)))) (lcb (c a)) + ∑ a, ∑ b, (2 * ((WW (rs 11 0)) ((ml (lcb (c a))) (lcb (c a)))) ((ml (lcb (c b))) (lcb (c b))) - ((WW (rs 11 0)) ((ml (lcb (c a))) (lcb (c b)))) ((ml (lcb (c a))) (lcb (c b))))
  refine ⟨ex, ?_⟩
  --> ⊢ E ≤ Eup
  have tr (b : S →ₗ[ℝ] S →ₗ[ℝ] ℝ) : ∑ i, b (lcb (c i)) (lcb (c i)) = ∑ p ∈ range (nB 1), ∑ q ∈ range (nB 1), GP 22 p q*b (bf 1 p) (bf 1 q) := by
    simp only [lcb, bss, dms, ← e]
  have t1 : ∑ a, KE (lcb (c a)) = -∑ r ∈ range 3, ∑ a ∈ range (nB 1), ∑ b ∈ range (nB 1), GP 22 a b*SB r a b := by
    simp only [KEo, sum_neg_distrib, SBf]; rw [sum_comm]; congr 1
    --> ⊢ ∑ y ∈ range 3, ∑ x, (ip (lcb (c x))) ((Op y) (lcb (c x))) = ∑ x ∈ range 3, ∑ x_1 ∈ range (nB 1), ∑ x_2 ∈ range (nB 1), GP 22 x_1 x_2 * (ip (bf 1 x_1)) ((Op x) (bf 1 x_2))
    exact sum_congr rfl fun r _ => tr (ip.compl₂ (Op r).toLinearMap)
  have t2 {A} (h : 0 < A) (n) : VN A n = ∑ i, ip (ml (gi A (RN n)) (lcb (c i))) (lcb (c i)) := by
    refine Eq.trans ?_ (tr (ip ∘ₗ (ml (gi A (RN n))).toLinearMap)).symm
    --> ⊢ VN A n = ∑ p ∈ range (nB 1), ∑ q ∈ range (nB 1), GP 22 p q * ((ip ∘ₗ ↑(ml (gi A (RN n)))) (bf 1 p)) (bf 1 q)
    unfold VN; congr! 3
    --> a✝¹ : x✝¹ ∈ range (nB 1);  a✝ : x✝ ∈ range (nB 1)
    --> ⊢ ∏ d ∈ range 3, LM 1 d (li 1 x✝¹ d) (li 1 x✝ d) 0 0 A (A * (Rn n d / 1000)) (A * (Rn n d / 1000) * (Rn n d / 1000)) = ((ip ∘ₗ ↑(ml (gi A (RN n)))) (bf 1 x✝¹)) (bf 1 x✝)
    exact (ipp (fun d => LMI h.le ..) fun x => by simp [← QG, gia h, bfa, prod_mul_distrib, RN]).symm
  have t3 {A} (h : 0 < A) : VE A = ∑ a, ∑ b, (2*WW (gi A 0) (ml (lcb (c a)) (lcb (c a))) (ml (lcb (c b)) (lcb (c b)))-WW (gi A 0) (ml (lcb (c a)) (lcb (c b))) (ml (lcb (c a)) (lcb (c b)))) := by
    have x (f g) : ml (lcb f) (lcb g) = ∑ p ∈ range (nB 1) ×ˢ range (nB 1), (f p.1*g p.2)•ml (bf 1 p.1) (bf 1 p.2) := by
      ext y; simp only [ml_ap]; simp [lcb, sum_mul_sum, sum_product]; congr! 2; /-> y : Space;  x✝¹ : ℕ;  a✝¹ : x✝¹ ∈ range (nB 1);  x✝ : ℕ;  a✝ : x✝ ∈ range (nB 1)  ⊢ f x✝¹ * (bf 1 x✝¹) y * (g x✝ * (bf 1 x✝) y) = f x✝¹ * g x✝ * ((bf 1 x✝¹) y * (bf 1 x✝) y) -/ ring
    have y (d l m n o) : (if 0 < lnt 1 d o then Numerics.E2 A d l m n o else 0) = Numerics.E2 A d l m n o := by
      refine ite_eq_left_iff.2 fun h => ?_; /-> h : ¬0 < lnt 1 d o  ⊢ 0 = Numerics.E2 A d l m n o -/ simp [Numerics.E2, E1, LM, show lnt 1 d o = 0 by omega]
    simp only [x, bss]; simp only [mul_sum, ← sum_sub_distrib]
    --> ⊢ VE A = ∑ x, ∑ x_1, ∑ x_2 ∈ range (nB 1) ×ˢ range (nB 1), ∑ x_3 ∈ range (nB 1) ×ˢ range (nB 1), (2 * (c x x_2.1 * c x x_2.2 * (c x_1 x_3.1 * c x_1 x_3.2 * ((WW (gi A 0)) ((ml (bf 1 x_2.1)) (bf 1 x_2.2))) ((ml (bf 1 x_3.1)) (bf 1 x_3.2)))) - c x x_2.1 * c x_1 x_2.2 * (c x x_3.1 * c x_1 x_3.2 * ((WW (gi A 0)) ((ml (bf 1 x_2.1)) (bf 1 x_2.2))) ((ml (bf 1 x_3.1)) (bf 1 x_3.2))))
    simp only [sum_comm (s := (univ : Finset (Fin 11))) (t := range (nB 1) ×ˢ range (nB 1))]
    --> ⊢ VE A = ∑ x ∈ range (nB 1) ×ˢ range (nB 1), ∑ y ∈ range (nB 1) ×ˢ range (nB 1), ∑ x_1, ∑ x_2, (2 * (c x_1 x.1 * c x_1 x.2 * (c x_2 y.1 * c x_2 y.2 * ((WW (gi A 0)) ((ml (bf 1 x.1)) (bf 1 x.2))) ((ml (bf 1 y.1)) (bf 1 y.2)))) - c x_1 x.1 * c x_2 x.2 * (c x_1 y.1 * c x_2 y.2 * ((WW (gi A 0)) ((ml (bf 1 x.1)) (bf 1 x.2))) ((ml (bf 1 y.1)) (bf 1 y.2))))
    simp only [sum_product, VE, min_le_max, true_and, y, eri h, p3r]
    iterate 4 refine sum_congr rfl fun _ _ => ?_
    --> x✝⁷ : ℕ;  x✝⁶ : x✝⁷ ∈ range (nB 1);  x✝⁵ : ℕ;  x✝⁴ : x✝⁵ ∈ range (nB 1);  x✝³ : ℕ
    --> x✝² : x✝³ ∈ range (nB 1);  x✝¹ : ℕ;  x✝ : x✝¹ ∈ range (nB 1)  ⊢ (long)
    simp only [e]; rw [mul_assoc 2, sum_mul_sum, sum_mul_sum]; simp only [mul_sum, ← sum_sub_distrib, sum_mul]
    iterate 2 refine sum_congr rfl fun _ _ => ?_
    --> x✝¹⁰ : x✝¹¹ ∈ range (nB 1);  x✝⁸ : x✝⁹ ∈ range (nB 1);  x✝³ : Fin 11;  x✝² : x✝³ ∈ univ;  x✝¹ : Fin 11
    --> x✝ : x✝¹ ∈ univ  ⊢ (long)
    ring
  have t4 : ∑ i, ip (ml u (lcb (c i))) (lcb (c i)) = -∑ n ∈ range 7, Zn n*∑ k ∈ range (ln 12), |Wt (off 12+k)| *VN (Aa (off 12+k) 0) n := by
    simp [u, rs, t2 (A0 ..), mul_sum]; /-> ⊢ ∑ x, ∑ x_1 ∈ range 7, ∑ i ∈ range (ln 12), Zn x_1 * (|Wt (off 12 + i)| * (ip ((ml (gi (Aa (off 12 + i) 0) (RN x_1))) (lcb (c x)))) (lcb (c x))) = ∑ x ∈ range 7, ∑ x_1 ∈ range (ln 12), ∑ i, Zn x * (|Wt (off 12 + x_1)| * (ip ((ml (gi (Aa (off 12 + x_1) 0) (RN x))) (lcb (c i)))) (lcb (c i))) -/ simp only [sum_comm (s := (univ : Finset (Fin 11)))]
  have t5 : ∑ k ∈ range (ln 11), |Wt (off 11+k)| *VE (Aa (off 11+k) 0) = ∑ a, ∑ b, (2*WW (rs 11 0) (ml (lcb (c a)) (lcb (c a))) (ml (lcb (c b)) (lcb (c b)))-WW (rs 11 0) (ml (lcb (c a)) (lcb (c b))) (ml (lcb (c a)) (lcb (c b)))) := by
    simp only [t3 (A0 ..), rs, WWs, mul_sum, ← sum_sub_distrib, sum_comm (s := range (ln 11))]
    iterate 3 refine sum_congr rfl fun _ _ => ?_
    --> x✝⁵ : Fin 11;  x✝⁴ : x✝⁵ ∈ univ;  x✝³ : Fin 11;  x✝² : x✝³ ∈ univ;  x✝¹ : ℕ;  x✝ : x✝¹ ∈ range (ln 11)
    --> ⊢ (long)
    ring
  rw [t1, t4, ← t5] at l
  --> l : E - Enn - 231 * c0 11 ≤ 2 * (1 / 2 + 84 * ep 11) * -∑ r ∈ range 3, ∑ a ∈ range (nB 1), ∑ b ∈ range (nB 1), GP 22 a b * SB r a b + 2 * -∑ n ∈ range 7, Zn n * ∑ k ∈ range (ln 12), |Wt (off 12 + k)| * VN (Aa (off 12 + k) 0) n + ∑ k ∈ range (ln 11), |Wt (off 11 + k)| * VE (Aa (off 11 + k) 0)
  rw [Eup]; /-> ⊢ E ≤ Enn + 231 * c0 11 - 2 * (1 / 2 + 84 * ep 11) * ∑ r ∈ range 3, ∑ a ∈ range (nB 1), ∑ b ∈ range (nB 1), GP 22 a b * SB r a b - 2 * ∑ n ∈ range 7, Zn n * ∑ k ∈ range (ln 12), |Wt (off 12 + k)| * VN (Aa (off 12 + k) 0) n + ∑ k ∈ range (ln 11), |Wt (off 11 + k)| * VE (Aa (off 11 + k) 0) -/ linarith
end Q
end

theorem main : Facts → Claim (-129.4945) ∧ ¬Claim (-119.1724) := by
  intro F
  --> F : Facts
  obtain ⟨l,u⟩ := F.2.2.2.2.2.2.2.2.2.2.2.2.2.2.2.2.2.2.2.1
  --> l : -129.4945 ≤ Numerics.Elow;  u : Numerics.Eup < -119.1724
  have b : ∀ e ∈ Q.M.energy '' {ψ | Q.M.IsState ψ}, Numerics.Elow ≤ e := by
    rintro _ ⟨f,h,rfl⟩; /-> f : (Fin 22 → Space) → ℝ;  h : f ∈ {ψ | Q.M.IsState ψ}  ⊢ Numerics.Elow ≤ Q.M.energy f -/ exact Q.lower F h
  obtain ⟨⟨g,s⟩,h⟩ := Q.upper F (E := quantity) fun f h => csInf_le ⟨_,b⟩ ⟨f,h,rfl⟩
  --> h : quantity ≤ Numerics.Eup;  g : (Fin 22 → Space) → ℝ;  s : Q.M.IsState g
  exact ⟨l.trans (le_csInf ⟨_,g,s,rfl⟩ b), not_le.2 (h.trans_lt u)⟩
```
